# Fourteen electrons in a periodic cube: a lower bound proved in Lean

## Problem

I want a rigorous lower bound on the ground-state energy of 14 electrons in a cube with periodic boundary conditions, at the density of a simple metal, with a Wigner–Seitz radius of 2 bohr. This small piece of the electron gas is a standard benchmark for many-body methods. The kinetic energy is the nonrelativistic one, and each pair of electrons has the periodic Coulomb energy (4π/V) ∑ cos(q·r)/q², where V is the cube's volume and the sum is over its wavevectors q other than 0. The constant Madelung energy, of each electron with its own images, is left out. The known value is 2.4346 hartree, which is the Hartree–Fock energy of plane waves, 2.8786, plus the correlation energy of -0.4440 from Luo and Alavi's full configuration interaction quantum Monte Carlo calculation.

## Result

The exact value is at least 2.4306447.

## The claim in Lean 4

```lean
import Mathlib

open MeasureTheory

/-- The number of electrons. -/
abbrev electrons : ℕ := 14

/-- The Wigner–Seitz radius: that of a ball which holds one electron on average. -/
noncomputable def radius : ℝ := 2

/-- The side of the cube. Positions are given as fractions of it. -/
noncomputable def side : ℝ :=
  radius * (4 * Real.pi * electrons / 3) ^ (1 / 3 : ℝ)

/-- The three coordinates of each electron. -/
abbrev Positions := Fin electrons → Fin 3 → ℝ

/-- The arrangements in which every electron is in the cube. -/
def cube : Set Positions :=
  Set.Icc 0 1

noncomputable def kinetic (ψ : Positions → ℝ) : ℝ :=
  ∫ x in cube, ∑ i, ∑ k, fderiv ℝ ψ x (Pi.single i (Pi.single k 1)) ^ 2 / (2 * side ^ 2)

/-- The periodic Coulomb energy, as a sum over the wavevectors `2π m / side`. -/
noncomputable def coulomb (ψ : Positions → ℝ) : ℝ :=
  ∑' m : {m : Fin 3 → ℤ // m ≠ 0}, 1 / (Real.pi * side * ∑ k, (m.1 k : ℝ) ^ 2) *
    ∫ x in cube, ∑ i, ∑ j ∈ Finset.Iio i,
      Real.cos (2 * Real.pi * ∑ k, m.1 k * (x i k - x j k)) * ψ x ^ 2

/-- Every periodic state, in which the first `up` electrons have spin up, has energy at least `E`. -/
def EnergyAtLeast (up : ℕ) (E : ℝ) : Prop :=
  ∀ ψ : Positions → ℝ, ContDiff ℝ (⊤ : ℕ∞) ψ →
    (∀ i k x, ψ (x + Pi.single i (Pi.single k 1)) = ψ x) →
    (∀ i j : Fin electrons, i ≠ j → (i.val < up ↔ j.val < up) →
      ∀ x, ψ (x ∘ Equiv.swap i j) = -ψ x) →
    E * ∫ x in cube, ψ x ^ 2 ≤ kinetic ψ + coulomb ψ

/-- Half of the electrons, rounded down, have spin up. Every spin multiplet has such a member. -/
def Claim (bound : ℝ) : Prop :=
  EnergyAtLeast (electrons / 2) bound
```

## Numerical facts

These assertions were checked in ball arithmetic. The proof assumes them, as the proposition `Facts` about exact real numbers, with their definitions in the namespace `Numerics`. A body of `...` stands for an array in the certificate.

```python
# The finite facts behind the bound. solver/README.md has the argument. Wavevectors are in units of 2 pi / side.
bits = 64
NE = 14
RS = real(2)
TARGET = real(2.4306447)
SIDE = RS * exp(log(4 * pi * NE / 3) * (1 / 3))
EPS = 2 * pi ** 2 / SIDE ** 2
V0 = 1 / (pi * SIDE)

def size(i: Nat) -> Nat: ...
def param(i: Nat) -> Real: ...
RR = size(0)
BOX = size(1)
TT = param(0)     # Where the Coulomb kernel is split into short and long range.
MU = param(1)
OUT = param(2)    # The exchange charge on each electron outside the basis.
SHARE = param(3)  # The share of its kinetic energy that goes to pairs of large total momentum.
RHO0 = param(4)
STEP = param(5)   # The cubic coefficients are STEP * (whole number - MID).
MID = param(6)
assert 1 < NE and 0 < EPS and 0 < V0 and 0 < TT and 0 < SHARE and SHARE < 1 and 1 <= BOX

# ---- A list of the wavevectors shorter than RR. Ball j is the first cnt(j), whose squares are below rad(j).
# 0, 1: supports of the two pair functions. 2, 3: where their fields are summed exactly (2 is the whole list).
# 4: the basis. 5: the small total momenta. 6: all total momenta of the basis.
def co(i: Nat, k: Nat) -> Nat: ...
def idx(x: Nat, y: Nat, z: Nat) -> Nat: ...
def cnt(j: Nat) -> Nat: ...
def rad(j: Nat) -> Nat: ...
def dsq(a: Nat, b: Nat) -> Nat:
    return (a - b) * (a - b) + (b - a) * (b - a)
@table(cnt(2))
def en(i: Nat) -> Nat:
    return dsq(co(i, 0), RR) + dsq(co(i, 1), RR) + dsq(co(i, 2), RR)
def apart(i: Nat, j: Nat) -> Nat:
    return dsq(co(i, 0), co(j, 0)) + dsq(co(i, 1), co(j, 1)) + dsq(co(i, 2), co(j, 2))
def fourth(i: Nat, j: Nat, l: Nat) -> Nat:
    return idx(min(co(i, 0) + co(j, 0) - co(l, 0), 2 * RR), min(co(i, 1) + co(j, 1) - co(l, 1), 2 * RR), min(co(i, 2) + co(j, 2) - co(l, 2), 2 * RR))
ZERO = idx(RR, RR, RR)
@table(cnt(6), cnt(4))
def minus(i: Nat, j: Nat) -> Nat:
    return fourth(i, ZERO, j)
assert rad(2) == RR * RR and 4 * rad(4) <= rad(6) and rad(5) <= rad(4)
assert all((idx(x, y, z) < cnt(2) and co(idx(x, y, z), 0) == x and co(idx(x, y, z), 1) == y and co(idx(x, y, z), 2) == z)
           if dsq(x, RR) + dsq(y, RR) + dsq(z, RR) < RR * RR else idx(x, y, z) == cnt(2)
           for x in range(2 * RR + 1) for y in range(2 * RR + 1) for z in range(2 * RR + 1))
assert all(idx(min(co(i, 0), 2 * RR), min(co(i, 1), 2 * RR), min(co(i, 2), 2 * RR)) == i for i in range(cnt(2)))
assert all(0 < rad(j) and rad(j) <= rad(2) and cnt(j) <= cnt(2) and all(en(i) < rad(j) if i < cnt(j) else rad(j) <= en(i) for i in range(cnt(2))) for j in range(7))

# ---- The cubic group. Element turn(i) takes wavevector i to rep(orb(i)).
def axis(g: Nat, k: Nat) -> Nat: ...
def mirror(g: Nat, k: Nat) -> Nat: ...
def over(g: Nat, h: Nat) -> Nat: ...
def turn(i: Nat) -> Nat: ...
def orb(i: Nat) -> Nat: ...
def rep(s: Nat) -> Nat: ...
def orbs(j: Nat) -> Nat: ...
def moved(g: Nat, i: Nat, k: Nat) -> Nat:
    return co(i, axis(g, k)) if mirror(g, k) == 0 else 2 * RR - co(i, axis(g, k))
@table(48, cnt(2))
def pm(g: Nat, i: Nat) -> Nat:
    return idx(min(moved(g, i, 0), 2 * RR), min(moved(g, i, 1), 2 * RR), min(moved(g, i, 2), 2 * RR))
assert all(axis(g, 0) != axis(g, 1) and axis(g, 0) != axis(g, 2) and axis(g, 1) != axis(g, 2) and all(axis(g, k) < 3 for k in range(3)) for g in range(48))
assert all(turn(i) < 48 and rep(orb(i)) == pm(turn(i), i) for i in range(cnt(2)))
assert all(orb(i) < orbs(j) for j in range(7) for i in range(cnt(j)))
assert all(over(g, h) < 48 and all(pm(over(g, h), pm(h, i)) == pm(g, i) for i in range(cnt(4))) for g in range(48) for h in range(48))

# ---- The squares inside the basis, and their invariance.
def single(l: Nat, i: Nat) -> Real: ...         # alpha, beta and d.
def wavedata(l: Nat, s: Nat, p: Nat) -> Real: ...
def pairclass(s: Nat, p: Nat) -> Nat: ...
def pairturn(s: Nat, p: Nat) -> Nat: ...
def first(c: Nat) -> Nat: ...
def pairrep(c: Nat, l: Nat) -> Nat: ...
def byte(l: Nat, i: Nat) -> Nat: ...
def coarse(l: Nat, i: Nat) -> Nat: ...
assert all(pairturn(s, p) < 48 and pairrep(pairclass(s, p), 0) == pm(pairturn(s, p), rep(s)) and pairrep(pairclass(s, p), 1) == pm(pairturn(s, p), p)
           for s in range(orbs(4)) for p in range(cnt(4)))
def gg(l: Nat, b: Nat, p: Nat) -> Real:
    return wavedata(l, orb(b), pm(turn(b), p))
# The next five functions only unpack the cubic coefficients. The proof doesn't look inside them.
@table(size(2))
def fixing(c: Nat) -> Nat:
    return sum(1 if pm(g, pairrep(c, 0)) == pairrep(c, 0) and pm(g, pairrep(c, 1)) == pairrep(c, 1) else 0 for g in range(48))
@table(size(2), cnt(4))
def least(c: Nat, q: Nat) -> Nat:
    def image(g: Nat) -> Nat:
        return pm(g, q) if pm(g, pairrep(c, 0)) == pairrep(c, 0) and pm(g, pairrep(c, 1)) == pairrep(c, 1) else cnt(4)
    def best(g: Nat) -> Nat:
        return 0 if image(g) == cnt(4) else 1 - sum(1 if image(h) < image(g) else 0 for h in range(48))
    return q if fixing(c) == 1 else sum(best(g) * image(g) for g in range(48)) // sum(best(g) for g in range(48))
@table(size(2), cnt(4))
def place(c: Nat, q: Nat) -> Nat:
    return first(c) if q == 0 else place(c, q - 1) + (1 if least(c, q - 1) == q - 1 and fourth(pairrep(c, 1), q - 1, pairrep(c, 0)) < cnt(4) else 0)
def unpack(i: Nat, shift: Nat) -> Nat:
    z = byte(0, i) + 256 * byte(1, i) + 65536 * byte(2, i) + 16777216 * byte(3, i)
    return size(3) + z // 2 * 2 ** shift if z % 2 == 0 else size(3) - (z + 1) // 2 * 2 ** shift
@table(orbs(4), cnt(4), cnt(4))
def cubic(s: Nat, p: Nat, q: Nat) -> Nat:
    k = fourth(p, q, rep(s))
    return unpack(place(pairclass(s, p), least(pairclass(s, p), pm(pairturn(s, p), q))),
                  (max(coarse(0, k), coarse(0, rep(s))) + max(coarse(0, p), coarse(0, q)) - coarse(1, k)) // 8) if k < cnt(4) else size(3)
def th(b: Nat, p: Nat, q: Nat) -> Nat:
    return cubic(orb(b), pm(turn(b), p), pm(turn(b), q))
assert all(th(pm(g, rep(s)), pm(g, p), pm(g, q)) == cubic(s, p, q) for s in range(orbs(4)) for g in range(48) for p in range(cnt(4)) for q in range(cnt(4)))
assert all(single(l, pm(g, p)) == single(l, p) for g in range(48) for l in range(3) for p in range(cnt(4)))
assert all(gg(l, pm(g, b), pm(g, p)) == gg(l, b, p) for g in range(48) for l in range(2) for b in range(cnt(4)) for p in range(cnt(4)))

def slot(l: Nat, i: Nat, j: Nat, x: Nat) -> Nat:
    return th(x, i, j) if l == 0 else th(i, x, j) if l == 1 else th(i, j, x)
@table(3, orbs(4), cnt(4), cnt(4))
def line(l: Nat, s: Nat, j: Nat, x: Nat) -> Nat:
    return slot(l, rep(s), j, x)
@table(3, cnt(4), cnt(4))
def linesum(l: Nat, i: Nat, j: Nat) -> Nat:
    g = turn(i)
    si = orb(i)
    sj = pm(g, j)
    return sum(line(l, si, sj, pm(g, x)) for x in range(cnt(4)))
def product(l: Nat, s: Nat, j: Nat, g: Nat, m: Nat, t: Nat, v: Nat, h: Nat) -> Nat:
    return (sum(line(l, s, j, x) * line(m, t, v, pm(h, x)) for x in range(cnt(4))) if g == 0 else
            sum(line(l, s, j, pm(g, x)) * line(m, t, v, x) for x in range(cnt(4))) if h == 0 else
            sum(line(l, s, j, pm(g, x)) * line(m, t, v, pm(h, x)) for x in range(cnt(4))))
# Two cubic coefficients, contracted over the slots l and m.
def contr(l: Nat, i: Nat, j: Nat, m: Nat, u: Nat, v: Nat) -> Real:
    g = turn(i)
    h = turn(u)
    si = orb(i)
    su = orb(u)
    sj = pm(g, j)
    sv = pm(h, v)
    return STEP * STEP * (real(product(l, si, sj, g, m, su, sv, h)) - MID * (linesum(l, i, j) + linesum(m, u, v)) + cnt(4) * (MID * MID))
def theta(b: Nat, p: Nat, q: Nat) -> Real:
    return STEP * (th(b, p, q) - MID)

# ---- The two effective interactions: v = 0 for small total momenta, and v = 1 for the rest.
def soft(v: Nat) -> Real: ...
def weight(v: Nat, e: Nat) -> Real: ...
def xdata(v: Nat, s: Nat, q: Nat) -> Real: ...
def xx(v: Nat, e: Nat, q: Nat) -> Real:
    return xdata(v, orb(e), pm(turn(e), q))
def slope(v: Nat) -> Real:
    return EPS - max(MU + OUT, 0) / rad(2 + v)
assert MU + OUT < EPS * rad(4)
assert all(0 <= soft(v) and soft(v) <= TT and 0 < slope(v) and rad(v) <= rad(2 + v) and rad(4) <= rad(2 + v) and all(0 < weight(v, en(e)) for e in range(cnt(v))) for v in range(2))
assert all(xx(v, pm(g, e), pm(g, q)) == xx(v, e, q) for g in range(48) for v in range(2) for e in range(cnt(v)) for q in range(cnt(4)))
@table(2, 4 * rad(2))
def kern(v: Nat, e: Nat) -> Real:
    return V0 * (TT - soft(v) if real(e) == 0 else (exp(-soft(v) * e) - exp(-TT * e)) / e)
@table(2, orbs(2), max(cnt(0), cnt(1)))
def krow(v: Nat, s: Nat, e: Nat) -> Real:
    return kern(v, apart(rep(s), e))
@table(2, cnt(4), max(cnt(0), cnt(1)))
def xrow(v: Nat, q: Nat, e: Nat) -> Real:
    return xx(v, e, q)
@table(2, orbs(2), cnt(4))
def ctable(v: Nat, s: Nat, q: Nat) -> Real:
    return sum(krow(v, s, e) * xrow(v, q, e) for e in range(cnt(v)))
def cc(v: Nat, a: Nat, q: Nat) -> Real:
    return ctable(v, orb(a), pm(turn(a), q))
def beyond(v: Nat, e: Nat) -> Real:
    return 0 if e < rad(2 + v) else 1 / real(e) ** 3
@table(2)
def zetas(v: Nat) -> Real:
    return sum(beyond(v, dsq(x, BOX) + dsq(y, BOX) + dsq(z, BOX)) for x in range(2 * BOX + 1) for y in range(2 * BOX + 1) for z in range(2 * BOX + 1)) + 9 / real(BOX) ** 3
def error(s: Real, r: Real, e: Real) -> Real:
    return (r / (r - sqrt(e))) ** 2 - 1 if s == 0 else (r / (r - sqrt(e))) ** 2 * exp(-s * (r - sqrt(e)) ** 2)
@table(2)
def errors(v: Nat) -> Real:
    return sum(error(soft(v), sqrt(rad(2 + v)), en(e)) ** 2 / weight(v, en(e)) for e in range(cnt(v)))
def faraway(v: Nat, p: Nat, r: Nat) -> Real:
    return 2 * V0 ** 2 * ((real(1) if soft(v) == 0 else 0) * (sum(xx(v, e, p) for e in range(cnt(v))) * sum(xx(v, e, r) for e in range(cnt(v))))
                          + errors(v) * sum(weight(v, en(e)) * (xx(v, e, p) * xx(v, e, r)) for e in range(cnt(v))))
@table(cnt(2))
def invh(a: Nat) -> Real:
    return 0 if a < cnt(4) else 1 / (EPS * en(a) - MU - OUT)
K0 = 1 / (4 * (1 - SHARE))
K1 = (real(NE) - 1) / (4 * SHARE)
@table(2, orbs(4), cnt(2))
def response(v: Nat, s: Nat, a: Nat) -> Real:
    return invh(a) * cc(v, a, rep(s))
@table(2, cnt(4), orbs(2))
def crow(v: Nat, q: Nat, s: Nat) -> Real:
    return ctable(v, s, q)
@table(2, orbs(4), cnt(4))
def utable(v: Nat, s: Nat, r: Nat) -> Real:
    return (cc(v, rep(s), r) - 1 / 2 * sum(xx(v, e, rep(s)) * cc(v, e, r) for e in range(cnt(v))) - (K0 if v == 0 else K1) *
            (sum(response(v, s, a) * crow(v, pm(turn(a), r), orb(a)) for a in range(cnt(2 + v))) + zetas(v) / slope(v) * faraway(v, rep(s), r)))
def uu(v: Nat, p: Nat, r: Nat) -> Real:
    return utable(v, orb(p), pm(turn(p), r))

# ---- Pairs of small total momentum k with one electron, b, in the basis, and the exchange charges.
def whole(k: Nat, b: Nat, q: Nat) -> Real:
    return cc(0, minus(k, b), q) + cc(0, b, minus(k, q))
@table(orbs(5), cnt(4), cnt(4))
def wholes(s: Nat, q: Nat, b: Nat) -> Real:
    return whole(rep(s), b, q) if minus(rep(s), q) < cnt(4) else 0
@table(orbs(5), cnt(4), cnt(4))
def edges(s: Nat, p: Nat, r: Nat) -> Real:
    def term(a: Nat, b: Nat) -> Real:
        return 0 if a < cnt(4) else invh(a) * (wholes(s, p, b) * wholes(s, r, b) - cc(0, a, p) * cc(0, a, r))
    return sum(term(minus(rep(s), b), b) for b in range(cnt(4))) if p <= r and minus(rep(s), p) < cnt(4) and minus(rep(s), r) < cnt(4) else 0
def fee(k: Nat, b: Nat, q: Nat) -> Real:
    return K0 * invh(minus(k, b)) * whole(k, b, q) ** 2 if minus(k, q) < cnt(4) else 0
@table(cnt(6), cnt(4))
def small(i: Nat, j: Nat) -> Nat:
    return 1 if fourth(i, j, ZERO) < cnt(5) else 0
def fees(k: Nat, b: Nat, q: Nat, m: Nat) -> Real:
    return 0 if m == 0 else fee(k, b, q) * m
def pairfee(b: Nat, r: Nat) -> Real:
    return sum(0 if minus(k, b) < cnt(4) else sum(fees(k, b, q, 3 * small(q, r) + 2 * small(minus(k, q), r)) for q in range(cnt(4))) for k in range(cnt(5)))
FARFEE = 1 / real(rad(2)) ** 3 / slope(0) * sum(faraway(0, q, q) for q in range(cnt(4)))
@table(cnt(2) + 1)
def outfee(a: Nat) -> Real:
    return (5 * real(NE) - 2) * K0 * (invh(a) * sum(cc(0, a, q) ** 2 for q in range(cnt(4))) if a < cnt(2) else FARFEE)
assert all(b < cnt(4) or sum(outfee(fourth(k, ZERO, b)) for k in range(cnt(5))) <= OUT for b in range(cnt(2)))
assert all((a < cnt(2) and 2 * en(a) + 2 * rad(5) <= rad(2)) or cnt(5) * outfee(a) <= OUT for a in range(cnt(2) + 1))

# ---- What is left of the Hamiltonian: a constant, a one-body part and a two-body part.
def longrange(e: Real) -> Real:
    return 0 if e == 0 else V0 * exp(-TT * e) / e
@table(4 * rad(4))
def rho(e: Nat) -> Real:
    return RHO0 if real(e) == 0 else sqrt(longrange(e) / 2)
assert TARGET <= show(MU * NE - 2 * sum(single(1, b) * single(1, b) for b in range(cnt(4))) - RHO0 ** 2 * real(NE) ** 2 - V0 * TT * NE * (real(NE) - 1) / 2
                      - NE / 2 * (sum(longrange(en(q)) for q in range(cnt(2))) + 24 * V0 / (TT ** 4 * real(rad(2)) ** 2) * zetas(0)))
def onebody(b: Nat) -> Real:
    return (single(0, b) * single(0, b) - single(1, b) * single(1, b)
            + sum(4 * (single(1, p) * theta(b, b, p)) - 2 * (single(1, p) * theta(b, p, b)) + 2 * contr(2, b, p, 2, b, p) - contr(2, b, p, 1, b, p) for p in range(cnt(4)))
            + sum(gg(0, p, b) * (2 * rho(apart(p, b)) + gg(0, p, b)) for p in range(cnt(4))) + sum(gg(1, p, b) * gg(1, p, b) for p in range(cnt(4)))
            + 3 * sum(fee(k, b, q) for k in range(cnt(5)) for q in range(cnt(4))))
assert all((real(NE) - 1) * single(2, p) + onebody(p) <= EPS * en(p) - MU for p in range(cnt(4)))
def twobody(p: Nat, q: Nat, r: Nat, s: Nat) -> Real:
    return (2 * (single(0, p) * theta(q, s, r)) - 2 * (single(1, p) * theta(q, s, r)) + contr(0, p, q, 0, r, s) + 2 * contr(2, s, q, 2, p, r)
            - contr(1, r, q, 1, p, s) - contr(1, s, q, 2, p, r) - contr(2, s, q, 1, p, r) + gg(0, r, p) * gg(0, q, s) + gg(1, r, p) * gg(1, q, s))
def wvalue(p: Nat, q: Nat, r: Nat) -> Real:
    return twobody(p, q, r, fourth(p, q, r)) + (pairfee(p, q) if p == r else 0) if fourth(p, q, r) < cnt(4) else 0
@table(size(2), cnt(4))
def wclass(c: Nat, r: Nat) -> Real:
    return wvalue(pairrep(c, 0), pairrep(c, 1), r)
def wtable(s: Nat, q: Nat, r: Nat) -> Real:
    return wclass(pairclass(s, q), pm(pairturn(s, q), r))
@table(2, cnt(4), cnt(4))
def common(v: Nat, p: Nat, r: Nat) -> Real:
    return (single(2, p) if p == r else 0) - 2 * rho(apart(p, r)) * gg(0, p, r) + (0 if v == 0 else uu(1, p, r))
def leftover(s: Nat, p: Nat, r: Nat) -> Real:
    return common(0 if rep(s) < cnt(5) else 1, p, r) + (
        (uu(0, p, r) - K0 * (edges(s, p, r) if p <= r else edges(s, r, p)) if rep(s) < cnt(5) else 0) - wtable(orb(p), pm(turn(p), minus(rep(s), p)), pm(turn(p), r))
        if minus(rep(s), p) < cnt(4) and minus(rep(s), r) < cnt(4) else 0)
# This vanishes on functions that are even (odd = 0) or odd under the exchange of p with its partner q, and is huge on the others.
def wall(odd: Nat, p: Nat, q: Nat, r: Nat) -> Real:
    return (param(7) if r == p else 0) - ((param(7) if odd == 0 else -param(7)) if r == q else 0) if q < cnt(4) else 0
assert psd(cnt(4), lambda p, r: common(1, p, r))
assert all(psd(cnt(4), lambda p, r: leftover(s, p, r) + wall(odd, p, minus(rep(s), p), r)) for s in range(orbs(6)) for odd in range(2))
assert all(pm(0, x) == x for x in range(cnt(4)))  # This justifies the short cuts in product.
```

The certificate's arrays, by value or by size: co: 91911 × 3; idx: 57 × 57 × 57; cnt = [2553, 1141, 91911, 44395, 1141, 81, 9045]; rad = [73, 42, 784, 484, 42, 7, 168]; axis: 48 × 3; mirror: 48 × 3; turn: 91911; orb: 91911; rep: 2306; orbs = [94, 49, 2306, 1169, 49, 7, 277]; over: 48 × 48; size = [28, 100, 29427, 63575098]; single: 3 × 1141; wavedata: 2 × 49 × 1141; param: 8; pairclass: 49 × 1141; pairturn: 49 × 1141; pairrep: 29427 × 2; first: 29428; byte: 4 × 10131611; coarse: 2 × 1141; soft = [0.0, 0.026720103194950266]; weight: 2 × 784; xdata: 2 × 94 × 1141.

The calls to `show` printed:

```text
[2.430644864532619802690791 +/- 3.07e-16]
```

## Proof

Comments that start with `-->` or `/->` are Lean's own output: what is new in the first goal and its hypotheses before the next tactic, apart from very long entries. In them, … is a subterm that hasn't changed since that goal or hypothesis was last shown.

```lean
/-! # Wavevectors, and the energy of a set of Fourier coefficients -/
noncomputable section
namespace Gas
open Finset

abbrev V := Fin 3 → ℤ
def nsq (a : V) : ℝ := ∑ k, (a k : ℝ) ^ 2
lemma nsq_eq (a : V) : nsq a = (a 0 : ℝ) ^ 2 + (a 1 : ℝ) ^ 2 + (a 2 : ℝ) ^ 2 := by
  simp [nsq, Fin.sum_univ_three]
lemma nsq_nonneg (a : V) : 0 ≤ nsq a := by unfold nsq; positivity
@[simp] lemma nsq_zero : nsq 0 = 0 := by simp [nsq]
@[simp] lemma nsq_neg (a : V) : nsq (-a) = nsq a := by simp [nsq]
lemma nsq_comm (a b : V) : nsq (a - b) = nsq (b - a) := by rw [← nsq_neg, neg_sub]
lemma le_nsq (a : V) (k) : (a k : ℝ) ^ 2 ≤ nsq a :=
  single_le_sum (f := fun k => (a k : ℝ) ^ 2) (fun _ _ => sq_nonneg _) (mem_univ k)
lemma nsq_eq_zero {a : V} : nsq a = 0 ↔ a = 0 := by
  refine ⟨fun h => funext fun k => ?_, fun h => by simp [h]⟩
  --> h : nsq a = 0;  k : Fin 3  ⊢ a k = 0 k
  have := le_nsq a k
  --> this : ↑(a k) ^ 2 ≤ nsq a
  rw [h] at this
  --> this : ↑(a k) ^ 2 ≤ 0
  simpa using this
lemma nsq_sub_le (a b : V) : nsq (a - b) ≤ 2 * nsq a + 2 * nsq b := by
  have := nsq_nonneg (a + b)
  --> this : 0 ≤ nsq (a + b)
  simp only [nsq_eq, Pi.sub_apply, Pi.add_apply, Int.cast_sub, Int.cast_add] at *
  --> this : 0 ≤ (↑(a 0) + ↑(b 0)) ^ 2 + (↑(a 1) + ↑(b 1)) ^ 2 + (↑(a 2) + ↑(b 2)) ^ 2
  --> ⊢ (↑(a 0) - ↑(b 0)) ^ 2 + (↑(a 1) - ↑(b 1)) ^ 2 + (↑(a 2) - ↑(b 2)) ^ 2 ≤ 2 * (↑(a 0) ^ 2 + ↑(a 1) ^ 2 + ↑(a 2) ^ 2) + 2 * (↑(b 0) ^ 2 + ↑(b 1) ^ 2 + ↑(b 2) ^ 2)
  nlinarith

def bx (n : ℕ) : Finset V := Fintype.piFinset fun _ => Icc (-(n : ℤ)) n
lemma mem_bx {n a} : a ∈ bx n ↔ ∀ k, |a k| ≤ n := by simp only [bx, Fintype.mem_piFinset, mem_Icc, abs_le]
lemma bx_mono {m n} (h : m ≤ n) : bx m ⊆ bx n := fun a ha =>
  mem_bx.2 fun k => (mem_bx.1 ha k).trans (by exact_mod_cast h)
lemma card_bx (n) : #(bx n) = (2 * n + 1) ^ 3 := by
  simp only [bx, Fintype.card_piFinset, Int.card_Icc, prod_const, card_univ, Fintype.card_fin]
  congr 1; omega
lemma nsq_of_not_bx {n a} (h : a ∉ bx n) : ((n : ℝ) + 1) ^ 2 ≤ nsq a := by
  simp only [mem_bx, not_forall, not_le] at h
  --> h : ∃ x, ↑n < |a x|
  obtain ⟨k, hk⟩ := h
  --> k : Fin 3;  hk : ↑n < |a k|
  have : (n : ℝ) + 1 ≤ |(a k : ℝ)| := by exact_mod_cast hk
  refine le_trans ?_ (le_nsq a k)
  --> ⊢ (↑n + 1) ^ 2 ≤ ↑(a k) ^ 2
  rw [← sq_abs (a k : ℝ)]; /-> ⊢ (↑n + 1) ^ 2 ≤ |↑(a k)| ^ 2 -/ gcongr
lemma exists_bx (s : Finset V) (B : ℕ) : ∃ n, B ≤ n ∧ s ⊆ bx n := by
  refine ⟨B + s.sup fun a => univ.sup fun k => (a k).natAbs, by omega, fun a ha => mem_bx.2 fun k => ?_⟩
  --> a : V;  ha : a ∈ s;  k : Fin 3  ⊢ |a k| ≤ ↑(B + s.sup fun a => univ.sup fun k => (a k).natAbs)
  have h1 := le_sup (f := fun a : V => univ.sup fun k => (a k).natAbs) ha
  --> h1 : (univ.sup fun k => (a k).natAbs) ≤ s.sup fun a => univ.sup fun k => (a k).natAbs
  have h2 := le_sup (f := fun k => (a k).natAbs) (mem_univ k)
  --> h2 : (a k).natAbs ≤ univ.sup fun k => (a k).natAbs
  rw [abs_le]; /-> ⊢ -… ≤ a k ∧ a k ≤ ↑(B + s.sup fun a => univ.sup fun k => (a k).natAbs) -/ omega
/-- Sums outside a box are bounded shell by shell. -/
lemma shells (p B : ℕ) (g : ℕ → ℝ) (g0 : ∀ n, 0 ≤ g n)
    (hg : ∀ n, B ≤ n → (24 * ((n : ℝ) + 1) ^ 2 + 2) * (1 / (((n : ℝ) + 1) ^ 2) ^ p) ≤ g n - g (n + 1)) (s : Finset V) :
    ∑ a ∈ s \ bx B, 1 / nsq a ^ p ≤ g B := by
  have key : ∀ n, B ≤ n → ∑ a ∈ bx n, 1 / nsq a ^ p - ∑ a ∈ bx B, 1 / nsq a ^ p ≤ g B - g n := by
    intro n hn
    --> n : ℕ;  hn : B ≤ n
    induction n, hn using Nat.le_induction with
    --> ⊢ ∑ a ∈ bx B, 1 / nsq a ^ p - ∑ a ∈ bx B, 1 / nsq a ^ p ≤ g B - g B
    | base => simp
    | succ n hn ih =>
      --> ih : ∑ a ∈ bx n, 1 / nsq a ^ p - ∑ a ∈ bx B, 1 / nsq a ^ p ≤ g B - g n
      --> ⊢ ∑ a ∈ bx (n + 1), 1 / nsq a ^ p - ∑ a ∈ bx B, 1 / nsq a ^ p ≤ g B - g (n + 1)
      have : ∑ a ∈ bx (n + 1) \ bx n, 1 / nsq a ^ p ≤ ∑ a ∈ bx (n + 1) \ bx n, 1 / (((n : ℝ) + 1) ^ 2) ^ p :=
        sum_le_sum fun a ha => by have := nsq_of_not_bx (mem_sdiff.1 ha).2; /-> a : V;  ha : a ∈ bx (n + 1) \ bx n;  this : (↑n + 1) ^ 2 ≤ nsq a  ⊢ 1 / nsq a ^ p ≤ 1 / ((↑n + 1) ^ 2) ^ p -/ gcongr
      rw [sum_sdiff_eq_sub (bx_mono n.le_succ), sum_sdiff_eq_sub (bx_mono n.le_succ)] at this
      --> this : ∑ x ∈ bx n.succ, 1 / nsq x ^ p - ∑ x ∈ bx n, 1 / nsq x ^ p ≤ ∑ x ∈ bx n.succ, 1 / ((↑n + 1) ^ 2) ^ p - ∑ x ∈ bx n, 1 / ((↑n + 1) ^ 2) ^ p
      simp only [sum_const, card_bx, nsmul_eq_mul] at this
      --> this : … ≤ ↑((2 * n.succ + 1) ^ 3) * (1 / ((↑n + 1) ^ 2) ^ p) - ↑((2 * n + 1) ^ 3) * (1 / ((↑n + 1) ^ 2) ^ p)
      push_cast at this
      --> this : … ≤ (2 * (↑n + 1) + 1) ^ 3 * (1 / ((↑n + 1) ^ 2) ^ p) - (2 * ↑n + 1) ^ 3 * (1 / ((↑n + 1) ^ 2) ^ p)
      nlinarith [hg n hn]
  obtain ⟨n, hn, hs⟩ := exists_bx s B
  --> n : ℕ;  hn : B ≤ n;  hs : s ⊆ bx n
  have := key n hn
  --> this : ∑ a ∈ bx n, 1 / nsq a ^ p - ∑ a ∈ bx B, 1 / nsq a ^ p ≤ g B - g n
  rw [← sum_sdiff_eq_sub (bx_mono hn)] at this
  --> this : ∑ x ∈ bx n \ bx B, 1 / nsq x ^ p ≤ g B - g n
  refine le_trans (sum_le_sum_of_subset_of_nonneg (sdiff_subset_sdiff hs le_rfl) fun a _ _ => ?_) (this.trans (by linarith [g0 n]))
  --> a : V;  x✝¹ : a ∈ bx n \ bx B;  x✝ : a ∉ s \ bx B  ⊢ 0 ≤ 1 / nsq a ^ p
  have := nsq_nonneg a; /-> this : 0 ≤ nsq a -/ positivity
lemma summable_nsq : Summable fun a : V => 1 / nsq a ^ 2 := by
  refine summable_of_sum_le (c := ∑ a ∈ bx 1, 1 / nsq a ^ 2 + 26) (fun a => by positivity) fun s => ?_
  --> s : Finset V  ⊢ ∑ x ∈ s, 1 / nsq x ^ 2 ≤ ∑ a ∈ bx 1, 1 / nsq a ^ 2 + 26
  rw [← sum_inter_add_sum_sdiff s (bx 1)]
  --> ⊢ ∑ x ∈ s ∩ bx 1, 1 / nsq x ^ 2 + ∑ x ∈ s \ bx 1, 1 / nsq x ^ 2 ≤ ∑ a ∈ bx 1, 1 / nsq a ^ 2 + 26
  refine add_le_add (sum_le_sum_of_subset_of_nonneg inter_subset_right fun _ _ _ => by positivity) ?_
  --> ⊢ ∑ x ∈ s \ bx 1, 1 / nsq x ^ 2 ≤ 26
  refine (shells 2 1 (fun n => 26 / n) (fun n => by positivity) (fun n hn => ?_) s).trans (by simp)
  --> n : ℕ;  hn : 1 ≤ n  ⊢ (24 * (↑n + 1) ^ 2 + 2) * (1 / ((↑n + 1) ^ 2) ^ 2) ≤ 26 / ↑n - 26 / ↑(n + 1)
  have : (1 : ℝ) ≤ n := by exact_mod_cast hn
  push_cast; field_simp; /-> ⊢ ↑n * (24 * (↑n + 1) ^ 2 + 2) ≤ (↑n + 1) ^ 3 * 26 * (↑n + 1 - ↑n) -/ nlinarith
lemma sixth (B : ℕ) (hB : 1 ≤ B) (s : Finset V) : ∑ a ∈ s \ bx B, 1 / nsq a ^ 3 ≤ 9 / (B : ℝ) ^ 3 := by
  refine shells 3 B (fun n => 9 / (n : ℝ) ^ 3) (fun n => by positivity) (fun n hn => ?_) s
  --> n : ℕ;  hn : B ≤ n
  --> ⊢ (24 * (↑n + 1) ^ 2 + 2) * (1 / ((↑n + 1) ^ 2) ^ 3) ≤ 9 / ↑n ^ 3 - 9 / ↑(n + 1) ^ 3
  have : (0 : ℝ) < n := by exact_mod_cast hB.trans hn
  push_cast; field_simp; rw [← sub_nonneg]; ring_nf; /-> ⊢ 0 ≤ 9 + ↑n * 54 + ↑n ^ 2 * 135 + ↑n ^ 3 * 145 + ↑n ^ 4 * 60 + ↑n ^ 5 * 3 -/ positivity

variable {N : ℕ}
def Anti (up : ℕ) (c : (Fin N → V) → ℝ) : Prop :=
  ∀ i j : Fin N, i ≠ j → (i.val < up ↔ j.val < up) → ∀ k, c (k ∘ Equiv.swap i j) = -c k
def kin (k : Fin N → V) : ℝ := ∑ i, nsq (k i)
def hop (i j : Fin N) (m : V) : Fin N → V := Pi.single i m - Pi.single j m
def pot (c : (Fin N → V) → ℝ) (m : V) : ℝ := ∑ i, ∑ j ∈ Iio i, ∑' k, c k * c (k + hop i j m)
def Above (eps v0 E : ℝ) (c : (Fin N → V) → ℝ) : Prop :=
  E * ∑' k, c k * c k ≤ eps * ∑' k, kin k * (c k * c k) + ∑' m, v0 / nsq m * pot c m
/-- The bound, for trigonometric polynomials with real coefficients. -/
def FiniteBound (N up : ℕ) (eps v0 E : ℝ) : Prop :=
  ∀ (Λ : Finset V) (c : (Fin N → V) → ℝ), (∀ k i, k i ∉ Λ → c k = 0) → Anti up c → Above eps v0 E c

end Gas
end

/-! # From smooth periodic functions to finitely many real Fourier coefficients -/
noncomputable section
namespace Gas
open Finset MeasureTheory Filter Topology ComplexConjugate
variable {N : ℕ}

lemma kin_nonneg (k : Fin N → V) : 0 ≤ kin k := sum_nonneg fun _ _ => nsq_nonneg _
lemma le_kin (k : Fin N → V) (i) : nsq (k i) ≤ kin k :=
  single_le_sum (f := fun i => nsq (k i)) (fun _ _ => nsq_nonneg _) (mem_univ i)
def Sob (c : (Fin N → V) → ℝ) : Prop := Summable fun k => ((1 + kin k) * c k) ^ 2
lemma Sob.sq {c : (Fin N → V) → ℝ} (h : Sob c) : Summable fun k => c k * c k :=
  Summable.of_nonneg_of_le (fun _ => mul_self_nonneg _) (fun k => by
    --> ⊢ c k * c k ≤ ((1 + kin k) * c k) ^ 2
    nlinarith [mul_nonneg (kin_nonneg k) (mul_self_nonneg (c k)), sq_nonneg (kin k * c k)]) h
lemma Sob.kinetic {c : (Fin N → V) → ℝ} (h : Sob c) : Summable fun k => kin k * (c k * c k) :=
  Summable.of_nonneg_of_le (fun k => mul_nonneg (kin_nonneg k) (mul_self_nonneg _)) (fun k => by
    --> ⊢ kin k * (c k * c k) ≤ ((1 + kin k) * c k) ^ 2
    nlinarith [mul_nonneg (kin_nonneg k) (mul_self_nonneg (c k)), sq_nonneg (kin k * c k), sq_nonneg (c k)]) h
lemma Sob.shift {c : (Fin N → V) → ℝ} (h : Sob c) (d) : Summable fun k => c k * c (k + d) := by
  refine Summable.of_norm_bounded (h.sq.add ((Equiv.addRight d).summable_iff.2 h.sq)) fun k => ?_
  --> k : Fin N → V  ⊢ ‖c k * c (k + d)‖ ≤ c k * c k + ((fun k => c k * c k) ∘ ⇑(Equiv.addRight d)) k
  simp only [Real.norm_eq_abs, Function.comp, Equiv.coe_addRight, abs_le]
  --> ⊢ -(c k * c k + c (k + d) * c (k + d)) ≤ c k * c (k + d) ∧ c k * c (k + d) ≤ c k * c k + c (k + d) * c (k + d)
  constructor <;> nlinarith [sq_nonneg (c k + c (k + d)), sq_nonneg (c k - c (k + d))]
lemma Sob.decay {c : (Fin N → V) → ℝ} (h : Sob c) (v0 : ℝ) :
    ∃ C, ∀ b : (Fin N → V) → ℝ, (∀ k, |b k| ≤ |c k|) → ∀ m, ‖v0 / nsq m * pot b m‖ ≤ C * (1 / nsq m ^ 2) := by
  obtain ⟨S, hS⟩ := h
  --> S : ℝ;  hS : HasSum (fun k => ((1 + kin k) * c k) ^ 2) S
  refine ⟨|v0| * ∑ i : Fin N, ∑ j ∈ Iio i, (S + S), fun b hb m => ?_⟩
  --> b : (Fin N → V) → ℝ;  hb : ∀ (k : Fin N → V), |b k| ≤ |c k|;  m : V
  --> ⊢ ‖v0 / nsq m * pot b m‖ ≤ (|v0| * ∑ i, ∑ j < i, (S + S)) * (1 / nsq m ^ 2)
  rcases (nsq_nonneg m).eq_or_lt with h0 | h0
  --> h0 : 0 = nsq m
  · simp [← h0]
  --> h0 : 0 < nsq m
  have : ‖nsq m * pot b m‖ ≤ ∑ i : Fin N, ∑ j ∈ Iio i, (S + S) := by
    simp only [pot, mul_sum, ← tsum_mul_left]
    --> ⊢ ‖∑ x, ∑ x_1 < x, ∑' (x_2 : Fin N → V), nsq m * (b x_2 * b (x_2 + hop x x_1 m))‖ ≤ ∑ i, ∑ j < i, (S + S)
    refine norm_sum_le_of_le _ fun i _ => norm_sum_le_of_le _ fun j hj => ?_
    --> i : Fin N;  x✝ : i ∈ univ;  j : Fin N;  hj : j ∈ Iio i
    --> ⊢ ‖∑' (x : Fin N → V), nsq m * (b x * b (x + hop i j m))‖ ≤ S + S
    refine tsum_of_norm_bounded (hS.add ((Equiv.addRight (hop i j m)).hasSum_iff.2 hS)) fun k => ?_
    --> k : Fin N → V
    --> ⊢ ‖nsq m * (b k * b (k + hop i j m))‖ ≤ ((1 + kin k) * c k) ^ 2 + ((fun k => ((1 + kin k) * c k) ^ 2) ∘ ⇑(Equiv.addRight (hop i j m))) k
    simp only [Function.comp, Equiv.coe_addRight, Real.norm_eq_abs, abs_mul, abs_of_pos h0]
    --> ⊢ nsq m * (|b k| * |b (k + hop i j m)|) ≤ ((1 + kin k) * c k) ^ 2 + ((1 + kin (k + hop i j m)) * c (k + hop i j m)) ^ 2
    have e : (k + hop i j m) i - k i = m := by simp [hop, (mem_Iio.1 hj).ne']
    generalize k + hop i j m = l at *
    --> l : Fin N → V;  e : l i - k i = m
    --> ⊢ nsq m * (|b k| * |b l|) ≤ ((1 + kin k) * c k) ^ 2 + ((1 + kin l) * c l) ^ 2
    have h1 : nsq m ≤ 2 * (1 + kin k) * (1 + kin l) := by
      have := nsq_sub_le (l i) (k i); rw [e] at this
      --> this : nsq m ≤ 2 * nsq (l i) + 2 * nsq (k i)
      nlinarith [le_kin k i, le_kin l i, mul_nonneg (kin_nonneg k) (kin_nonneg l)]
    refine (mul_le_mul h1 (mul_le_mul (hb k) (hb l) (abs_nonneg _) (abs_nonneg _)) (by positivity) (h0.le.trans h1)).trans ?_
    --> ⊢ 2 * (1 + kin k) * (1 + kin l) * (|c k| * |c l|) ≤ ((1 + kin k) * c k) ^ 2 + ((1 + kin l) * c l) ^ 2
    rw [mul_pow, mul_pow, ← sq_abs (c k), ← sq_abs (c l)]
    --> ⊢ 2 * (1 + kin k) * (1 + kin l) * (|c k| * |c l|) ≤ (1 + kin k) ^ 2 * |c k| ^ 2 + (1 + kin l) ^ 2 * |c l| ^ 2
    nlinarith [sq_nonneg ((1 + kin k) * |c k| - (1 + kin l) * |c l|)]
  calc _ = |v0| * ‖nsq m * pot b m‖ * (1 / nsq m ^ 2) := by
        simp only [Real.norm_eq_abs, abs_mul, abs_div, abs_of_pos h0]; /-> ⊢ |v0| / nsq m * |pot b m| = |v0| * (nsq m * |pot b m|) * (1 / nsq m ^ 2) -/ field_simp
    _ ≤ _ := by gcongr
lemma Sob.coulomb {c : (Fin N → V) → ℝ} (h : Sob c) (v0 : ℝ) : Summable fun m => v0 / nsq m * pot c m := by
  obtain ⟨C, hC⟩ := h.decay v0
  --> C : ℝ
  --> hC : ∀ (b : (Fin N → V) → ℝ), (∀ (k : Fin N → V), |b k| ≤ |c k|) → ∀ (m : V), ‖v0 / nsq m * pot b m‖ ≤ C * (1 / nsq m ^ 2)
  exact Summable.of_norm_bounded (summable_nsq.mul_left C) (hC c fun _ => le_rfl)
lemma above_of_finite {up eps v0 E} (H : FiniteBound N up eps v0 E) {c : (Fin N → V) → ℝ} (h : Sob c) (ha : Anti up c) :
    Above eps v0 E c := by
  classical
  let b (Λ : Finset V) (k : Fin N → V) := if ∀ i, k i ∈ Λ then c k else 0
  have hb Λ k : |b Λ k| ≤ |c k| := by simp only [b]; /-> ⊢ |if ∀ (i : Fin N), k i ∈ Λ then c k else 0| ≤ |c k| -/ split_ifs <;> simp
  have lim k : Tendsto (b · k) atTop (𝓝 (c k)) :=
    tendsto_atTop_of_eventually_const (i₀ := univ.image k) fun Λ hΛ => if_pos fun i => hΛ (by simp)
  have two (w : (Fin N → V) → ℝ) d (hs : Summable fun k => w k * (c k * c (k + d))) :
      Tendsto (fun Λ => ∑' k, w k * (b Λ k * b Λ (k + d))) atTop (𝓝 (∑' k, w k * (c k * c (k + d)))) :=
    tendsto_tsum_of_dominated_convergence hs.abs (fun k => ((lim k).mul (lim _)).const_mul _) (.of_forall fun Λ k => by
      --> w : (Fin N → V) → ℝ;  d : Fin N → V;  hs : Summable fun k => w k * (c k * c (k + d));  Λ : Finset V
      --> k : Fin N → V  ⊢ ‖w k * (b Λ k * b Λ (k + d))‖ ≤ |w k * (c k * c (k + d))|
      simp only [Real.norm_eq_abs, abs_mul]
      --> ⊢ |w k| * (|b Λ k| * |b Λ (k + d)|) ≤ |w k| * (|c k| * |c (k + d)|)
      exact mul_le_mul_of_nonneg_left (mul_le_mul (hb _ _) (hb _ _) (abs_nonneg _) (abs_nonneg _)) (abs_nonneg _))
  have t1 d := two (fun _ => 1) d (by simpa using h.shift d)
  --> t1 : ∀ (d : Fin N → V), Tendsto (fun Λ => ∑' (k : Fin N → V), 1 * (b Λ k * b Λ (k + d))) atTop (𝓝 (∑' (k : Fin N → V), 1 * (c k * c (k + d))))
  have t2 := two kin 0 (by simpa using h.kinetic)
  --> t2 : Tendsto (fun Λ => ∑' (k : Fin N → V), kin k * (b Λ k * b Λ (k + 0))) atTop (𝓝 (∑' (k : Fin N → V), kin k * (c k * c (k + 0))))
  have t0 := t1 0
  --> t0 : Tendsto (fun Λ => ∑' (k : Fin N → V), 1 * (b Λ k * b Λ (k + 0))) atTop (𝓝 (∑' (k : Fin N → V), 1 * (c k * c (k + 0))))
  simp only [one_mul, add_zero] at t0 t1 t2
  --> t0 : Tendsto (fun Λ => ∑' (k : Fin N → V), b Λ k * b Λ k) atTop (𝓝 (∑' (k : Fin N → V), c k * c k))
  --> t1 : ∀ (d : Fin N → V), Tendsto (fun Λ => ∑' (k : Fin N → V), b Λ k * b Λ (k + d)) atTop (𝓝 (∑' (k : Fin N → V), c k * c (k + d)))
  --> t2 : Tendsto (fun Λ => ∑' (k : Fin N → V), kin k * (b Λ k * b Λ k)) atTop (𝓝 (∑' (k : Fin N → V), kin k * (c k * c k)))
  obtain ⟨C, hC⟩ := h.decay v0
  --> C : ℝ
  --> hC : ∀ (b : (Fin N → V) → ℝ), (∀ (k : Fin N → V), |b k| ≤ |c k|) → ∀ (m : V), ‖v0 / nsq m * pot b m‖ ≤ C * (1 / nsq m ^ 2)
  have t3 : Tendsto (fun Λ => ∑' m, v0 / nsq m * pot (b Λ) m) atTop (𝓝 (∑' m, v0 / nsq m * pot c m)) :=
    tendsto_tsum_of_dominated_convergence (summable_nsq.mul_left C)
      (fun m => (tendsto_finsetSum _ fun i _ => tendsto_finsetSum _ fun j _ => t1 _).const_mul _) (.of_forall fun Λ => hC _ (hb Λ))
  refine le_of_tendsto_of_tendsto' (t0.const_mul E) ((t2.const_mul eps).add t3) fun Λ => H Λ (b Λ) ?_ ?_
  --> Λ : Finset V  ⊢ ∀ (k : Fin N → V) (i : Fin N), k i ∉ Λ → b Λ k = 0
  · exact fun k i hi => if_neg fun h => hi (h i)
  --> Λ : Finset V  ⊢ Anti up (b Λ)
  · intro i j hij hs k
    --> i j : Fin N;  hij : i ≠ j;  hs : ↑i < up ↔ ↑j < up;  k : Fin N → V
    --> ⊢ b Λ (k ∘ ⇑(Equiv.swap i j)) = -b Λ k
    have : (∀ l, (k ∘ Equiv.swap i j) l ∈ Λ) ↔ ∀ l, k l ∈ Λ := (Equiv.swap i j).forall_congr_right (q := fun l => k l ∈ Λ)
    simp only [b, this, ha i j hij hs k]; /-> ⊢ (if ∀ (l : Fin N), k l ∈ Λ then -c k else 0) = -if ∀ (i : Fin N), k i ∈ Λ then c k else 0 -/ split_ifs <;> simp

abbrev Pos (N : ℕ) := Fin N → Fin 3 → ℝ
abbrev Tor (N : ℕ) := UnitAddTorus (Fin N × Fin 3)
def haar (N : ℕ) : Measure (Tor N) := Measure.pi fun _ => AddCircle.haarAddCircle
instance : IsProbabilityMeasure (haar N) := by unfold haar; /-> ⊢ IsProbabilityMeasure (Measure.pi fun x => AddCircle.haarAddCircle) -/ infer_instance
instance : (haar N).IsAddRightInvariant := by unfold haar; /-> ⊢ (Measure.pi fun x => AddCircle.haarAddCircle).IsAddRightInvariant -/ infer_instance
def wrap (x : Pos N) : Tor N := fun p => (x p.1 p.2 : UnitAddCircle)
def dir (i : Fin N) (k : Fin 3) : Pos N := Pi.single i (Pi.single k 1)
def Per (f : Pos N → ℂ) : Prop := ∀ i k x, f (x + dir i k) = f x

lemma wrap_preserving : MeasurePreserving (wrap (N := N)) (volume.restrict (Set.Icc 0 1)) (haar N) := by
  have m : Measurable (wrap (N := N)) := Continuous.measurable (by unfold wrap; /-> ⊢ Continuous fun x p => ↑(x p.1 p.2) -/ fun_prop)
  refine ⟨m, (Measure.pi_eq fun s hs => ?_).symm⟩
  --> s : Fin N × Fin 3 → Set UnitAddCircle;  hs : ∀ (i : Fin N × Fin 3), MeasurableSet (s i)
  --> ⊢ (Measure.map wrap (volume.restrict (Set.Icc 0 1))) (Set.univ.pi s) = ∏ i, AddCircle.haarAddCircle (s i)
  rw [Measure.map_apply m (.univ_pi hs), Measure.restrict_apply' measurableSet_Icc]
  --> ⊢ volume (wrap ⁻¹' Set.univ.pi s ∩ Set.Icc 0 1) = ∏ i, AddCircle.haarAddCircle (s i)
  have : wrap ⁻¹' Set.univ.pi s ∩ Set.Icc 0 1 =
      Set.univ.pi fun i : Fin N => Set.univ.pi fun k => (fun x : ℝ => (x : UnitAddCircle)) ⁻¹' s (i, k) ∩ Set.Icc 0 1 := by
    ext x; simp only [Set.mem_inter_iff, Set.mem_preimage, Set.mem_univ_pi, Set.mem_Icc, wrap, Pi.le_def, Prod.forall, forall_and]; /-> x : Pos N  ⊢ ((∀ (a : Fin N) (b : Fin 3), ↑(x a b) ∈ s (a, b)) ∧ (∀ (i : Fin N) (i_1 : Fin 3), 0 i i_1 ≤ x i i_1) ∧ ∀ (i : Fin N) (i_1 : Fin 3), x i i_1 ≤ 1 i i_1) ↔ (∀ (x_1 : Fin N) (x_2 : Fin 3), ↑(x x_1 x_2) ∈ s (x_1, x_2)) ∧ (∀ (x_1 : Fin N) (x_2 : Fin 3), 0 ≤ x x_1 x_2) ∧ ∀ (x_1 : Fin N) (x_2 : Fin 3), x x_1 x_2 ≤ 1 -/ rfl
  rw [this, volume_pi_pi, Fintype.prod_prod_type]
  --> ⊢ ∏ i, volume (Set.univ.pi fun k => (fun x => ↑x) ⁻¹' s (i, k) ∩ Set.Icc 0 1) = ∏ x, ∏ y, AddCircle.haarAddCircle (s (x, y))
  refine prod_congr rfl fun i _ => ?_
  --> i : Fin N;  x✝ : i ∈ univ  ⊢ … = ∏ y, AddCircle.haarAddCircle (s (i, y))
  rw [volume_pi_pi]
  --> ⊢ ∏ i_1, volume ((fun x => ↑x) ⁻¹' s (i, i_1) ∩ Set.Icc 0 1) = ∏ y, AddCircle.haarAddCircle (s (i, y))
  refine prod_congr rfl fun k _ => ?_
  --> k : Fin 3;  x✝ : k ∈ univ
  --> ⊢ volume ((fun x => ↑x) ⁻¹' s (i, k) ∩ Set.Icc 0 1) = AddCircle.haarAddCircle (s (i, k))
  have h := (AddCircle.measurePreserving_mk 1 0).measure_preimage (hs (i, k)).nullMeasurableSet
  --> h : (volume.restrict (Set.Ioc 0 (0 + 1))) (QuotientAddGroup.mk ⁻¹' s (i, k)) = volume (s (i, k))
  rw [zero_add, Measure.restrict_congr_set Ioc_ae_eq_Icc, Measure.restrict_apply' measurableSet_Icc] at h
  --> h : volume (QuotientAddGroup.mk ⁻¹' s (i, k) ∩ Set.Icc 0 1) = volume (s (i, k))
  rw [h, AddCircle.volume_eq_smul_haarAddCircle]; /-> ⊢ (ENNReal.ofReal 1 • AddCircle.haarAddCircle) (s (i, k)) = AddCircle.haarAddCircle (s (i, k)) -/ simp
lemma integral_wrap {F : Tor N → ℂ} (h : Continuous F) : ∫ x in Set.Icc (0 : Pos N) 1, F (wrap x) = ∫ t, F t ∂haar N := by
  rw [← wrap_preserving.map_eq, integral_map wrap_preserving.measurable.aemeasurable h.aestronglyMeasurable]
lemma descend {f : Pos N → ℂ} (hc : Continuous f) (hp : Per f) : ∃ F : C(Tor N, ℂ), ∀ x, f x = F (wrap x) := by
  have q : IsOpenQuotientMap (Pi.map fun (_ : Fin N × Fin 3) (x : ℝ) => (x : UnitAddCircle)) :=
    .piMap fun _ => QuotientAddGroup.isOpenQuotientMap_mk
  --> q : IsOpenQuotientMap (Pi.map fun x x_1 => ↑x_1)
  have same x y (h : wrap x = wrap y) : f x = f y := by
    have this i k : ∃ n : ℤ, n • (1 : ℝ) = -x i k + y i k := AddSubgroup.mem_zmultiples_iff.1 (QuotientAddGroup.eq.1 (congrFun h (i, k)))
    choose n hn using this
    --> n : Fin N → Fin 3 → ℤ;  hn : ∀ (i : Fin N) (k : Fin 3), n i k • 1 = -x i k + y i k
    let S : AddSubgroup (Pos N) :=
      { carrier := {d | Function.Periodic f d}, zero_mem' := by simp, add_mem' := fun a b => Function.Periodic.add_period a b,
        neg_mem' := fun a => Function.Periodic.neg a }
    have : ∑ i, ∑ k, n i k • dir i k ∈ S := S.sum_mem fun i _ => S.sum_mem fun k _ => S.zsmul_mem (hp i k) _
    rw [← this x]; congr 1; ext i k
    --> i : Fin N;  k : Fin 3  ⊢ (x + ∑ i, ∑ k, n i k • dir i k) i k = y i k
    simp only [zsmul_one] at hn
    --> hn : ∀ (i : Fin N) (k : Fin 3), ↑(n i k) = -x i k + y i k
    simp [dir, Pi.single_apply, ite_apply, hn]
  choose g hg using q.surjective
  --> g : (Fin N × Fin 3 → ℝ ⧸ AddSubgroup.zmultiples 1) → Fin N × Fin 3 → ℝ
  --> hg : ∀ (b : Fin N × Fin 3 → ℝ ⧸ AddSubgroup.zmultiples 1), Pi.map (fun x x_1 => ↑x_1) (g b) = b
  have e x : f x = f fun i k => g (wrap x) (i, k) := same _ _ (hg (wrap x)).symm
  refine ⟨⟨fun t => f fun i k => g t (i, k), q.continuous_comp_iff.1 ?_⟩, e⟩
  --> ⊢ Continuous ((fun t => f fun i k => g t (i, k)) ∘ Pi.map fun x x_1 => ↑x_1)
  exact (hc.comp (by fun_prop : Continuous fun (y : Fin N × Fin 3 → ℝ) i k => y (i, k))).congr fun y => e _

def phase (k : Fin N → V) : Pos N →L[ℝ] ℂ :=
  LinearMap.toContinuousLinearMap
    { toFun x := ((2 * Real.pi * ∑ i, ∑ l, k i l * x i l : ℝ) : ℂ) * Complex.I
      map_add' x y := by simp [mul_add, sum_add_distrib, add_mul]
      map_smul' a x := by simp [mul_left_comm _ (a : ℂ), ← mul_sum, mul_assoc] }
lemma phase_apply (k : Fin N → V) (x) : phase k x = ((2 * Real.pi * ∑ i, ∑ l, k i l * x i l : ℝ) : ℂ) * Complex.I := rfl
lemma phase_dir (k : Fin N → V) (i l) : phase k (dir i l) = k i l * (2 * Real.pi * Complex.I) := by
  have : ∑ a, ∑ b, (k a b : ℝ) * dir i l a b = k i l := by simp [dir, Pi.single_apply, ite_apply]
  rw [phase_apply, this]; push_cast; /-> ⊢ 2 * ↑Real.pi * ↑(k i l) * Complex.I = ↑(k i l) * (2 * ↑Real.pi * Complex.I) -/ ring
def wave (k : Fin N → V) (x : Pos N) : ℂ := Complex.exp (-phase k x)
lemma wave_smooth (k : Fin N → V) : ContDiff ℝ (⊤ : ℕ∞) (wave k) := (phase k).contDiff.neg.cexp
lemma wave_per (k : Fin N → V) : Per (wave k) := fun i l x => by
  --> ⊢ wave k (x + dir i l) = wave k x
  simp only [wave, map_add, Complex.exp_neg, Complex.exp_add, phase_dir, Complex.exp_int_mul_two_pi_mul_I, mul_one]
lemma wave_add (k d : Fin N → V) (x) : wave (k + d) x = wave k x * wave d x := by
  simp only [wave, ← Complex.exp_add, phase_apply, Pi.add_apply, Int.cast_add, add_mul, sum_add_distrib]; push_cast; congr 1; /-> ⊢ -(2 * ↑Real.pi * (∑ x_1, ∑ x_2, ↑(k x_1 x_2) * ↑(x x_1 x_2) + ∑ x_1, ∑ x_2, ↑(d x_1 x_2) * ↑(x x_1 x_2)) * Complex.I) = -((2 * ↑Real.pi * ∑ x_1, ∑ x_2, ↑(k x_1 x_2) * ↑(x x_1 x_2)) * Complex.I) + -((2 * ↑Real.pi * ∑ x_1, ∑ x_2, ↑(d x_1 x_2) * ↑(x x_1 x_2)) * Complex.I) -/ ring
def fc (f : Pos N → ℂ) (k : Fin N → V) : ℂ := ∫ x in Set.Icc 0 1, wave k x * f x
lemma parseval {f g : Pos N → ℂ} (hf : Continuous f) (pf : Per f) (hg : Continuous g) (pg : Per g) :
    HasSum (fun k => (fc f k).re * (fc g k).re + (fc f k).im * (fc g k).im) (∫ x in Set.Icc 0 1, (conj (f x) * g x).re) := by
  obtain ⟨F, hF⟩ := descend hf pf
  --> F : C(Tor N, ℂ);  hF : ∀ (x : Pos N), f x = F (wrap x)
  obtain ⟨G, hG⟩ := descend hg pg
  --> G : C(Tor N, ℂ);  hG : ∀ (x : Pos N), g x = G (wrap x)
  have co (f : Pos N → ℂ) (F : C(Tor N, ℂ)) (hF : ∀ x, f x = F (wrap x)) (n : Fin N × Fin 3 → ℤ) :
      UnitAddTorus.mFourierCoeff (F.toLp 2 (haar N) ℂ) n = fc f (Function.curry n) := by
    refine (UnitAddTorus.mFourierCoeff_toLp F n).trans ((integral_wrap (by fun_prop)).symm.trans ?_)
    --> ⊢ ∫ (x : Pos N) in Set.Icc 0 1, (UnitAddTorus.mFourier (-n)) (wrap x) • F (wrap x) = fc f (Function.curry n)
    unfold fc; congr 1; ext x
    --> x : Pos N  ⊢ (UnitAddTorus.mFourier (-n)) (wrap x) • F (wrap x) = wave (Function.curry n) x * f x
    rw [hF, smul_eq_mul]; congr 1
    --> ⊢ (UnitAddTorus.mFourier (-n)) (wrap x) = wave (Function.curry n) x
    simp only [UnitAddTorus.mFourier, ContinuousMap.coe_mk, wrap, fourier_coe_apply, ← Complex.exp_sum, wave, phase_apply, Fintype.sum_prod_type]
    --> ⊢ Complex.exp (∑ x_1, ∑ x_2, 2 * ↑Real.pi * Complex.I * ↑((-n) (x_1, x_2)) * ↑(x x_1 x_2) / ↑1) = Complex.exp (-(↑(2 * Real.pi * ∑ i, ∑ l, ↑(Function.curry n i l) * x i l) * Complex.I))
    congr 1; push_cast
    --> ⊢ ∑ x_1, ∑ x_2, … / 1 = -((2 * ↑Real.pi * ∑ x_1, ∑ x_2, ↑(Function.curry n x_1 x_2) * ↑(x x_1 x_2)) * Complex.I)
    simp only [mul_sum, sum_mul, ← sum_neg_distrib]
    --> ⊢ … = ∑ x_1, ∑ x_2, -(2 * ↑Real.pi * (↑(Function.curry n x_1 x_2) * ↑(x x_1 x_2)) * Complex.I)
    exact sum_congr rfl fun i _ => sum_congr rfl fun l _ => by simp; /-> i : Fin N;  x✝¹ : i ∈ univ;  l : Fin 3;  x✝ : l ∈ univ  ⊢ 2 * ↑Real.pi * Complex.I * ↑(n (i, l)) * ↑(x i l) = 2 * ↑Real.pi * (↑(n (i, l)) * ↑(x i l)) * Complex.I -/ ring
  have h : HasSum (fun n => conj (UnitAddTorus.mFourierCoeff (F.toLp 2 (haar N) ℂ) n) * UnitAddTorus.mFourierCoeff (G.toLp 2 (haar N) ℂ) n)
      (∫ t, conj (F.toLp 2 (haar N) ℂ t) * G.toLp 2 (haar N) ℂ t ∂haar N) :=
    UnitAddTorus.hasSum_prod_mFourierCoeff (F.toLp 2 (haar N) ℂ) (G.toLp 2 (haar N) ℂ)
  have e : ∫ t, conj (F.toLp 2 (haar N) ℂ t) * G.toLp 2 (haar N) ℂ t ∂haar N = ∫ x in Set.Icc 0 1, conj (f x) * g x := by
    simp only [hF, hG]
    --> ⊢ … = ∫ (x : Pos N) in Set.Icc 0 1, (starRingEnd ℂ) (F (wrap x)) * G (wrap x)
    rw [integral_wrap (F := fun t => conj (F t) * G t) (by fun_prop)]
    --> ⊢ … = ∫ (t : Tor N), (starRingEnd ℂ) (F t) * G t ∂haar N
    refine integral_congr_ae ?_
    --> ⊢ (fun t => …) =ᵐ[haar N] fun t => (starRingEnd ℂ) (F t) * G t
    filter_upwards [F.coeFn_toLp (p := 2) (𝕜 := ℂ) (haar N), G.coeFn_toLp (p := 2) (𝕜 := ℂ) (haar N)] with t a b
    --> t : Tor N;  a : ↑↑((ContinuousMap.toLp 2 (haar N) ℂ) F) t = F t
    --> b : ↑↑((ContinuousMap.toLp 2 (haar N) ℂ) G) t = G t  ⊢ … = (starRingEnd ℂ) (F t) * G t
    rw [a, b]
  simp only [co f F hF, co g G hG, e] at h
  --> h : HasSum (fun n => (starRingEnd ℂ) (fc f (Function.curry n)) * fc g (Function.curry n)) (∫ (x : Pos N) in Set.Icc 0 1, (starRingEnd ℂ) (f x) * g x)
  have r := integral_re (𝕜 := ℂ) (Continuous.integrableOn_Icc (μ := volume) (a := 0) (b := 1) (by fun_prop : Continuous fun x => conj (f x) * g x))
  --> r : ∫ (x : Pos N) in Set.Icc 0 1, RCLike.re ((starRingEnd ℂ) (f x) * g x) = RCLike.re (∫ (x : Pos N) in Set.Icc 0 1, (starRingEnd ℂ) (f x) * g x)
  simp only [RCLike.re_to_complex] at r
  --> r : ∫ (x : Pos N) in Set.Icc 0 1, ((starRingEnd ℂ) (f x) * g x).re = ….re
  rw [r, ← (Equiv.curry (Fin N) (Fin 3) ℤ).hasSum_iff]
  --> ⊢ HasSum (… ∘ ⇑(Equiv.curry (Fin N) (Fin 3) ℤ)) (∫ (x : Pos N) in Set.Icc 0 1, (starRingEnd ℂ) (f x) * g x).re
  exact (Complex.hasSum_re h).congr_fun fun n => by simp

def Nice (f : Pos N → ℂ) : Prop := ContDiff ℝ (⊤ : ℕ∞) f ∧ Per f
def pd (i : Fin N) (l : Fin 3) (f : Pos N → ℂ) (x : Pos N) : ℂ := fderiv ℝ f x (dir i l)
lemma Nice.diff {f : Pos N → ℂ} (h : Nice f) (x) : HasFDerivAt f (fderiv ℝ f x) x := (h.1.differentiable (by simp) x).hasFDerivAt
lemma Nice.d {f : Pos N → ℂ} (h : Nice f) (i l) : Nice (pd i l f) := by
  refine ⟨(h.1.fderiv_right (m := (⊤ : ℕ∞)) le_rfl).clm_apply contDiff_const, fun j m x => ?_⟩
  --> j : Fin N;  m : Fin 3;  x : Pos N  ⊢ pd i l f (x + dir j m) = pd i l f x
  unfold pd; rw [← fderiv_comp_add_right]; /-> ⊢ (fderiv ℝ (fun x => f (x + dir j m)) x) (dir i l) = (fderiv ℝ f x) (dir i l) -/ simp only [h.2 j m]
lemma Nice.mul {f : Pos N → ℂ} (h : Nice f) (k) : Nice fun x => wave k x * f x :=
  ⟨(wave_smooth k).mul h.1, fun i l x => by simp only [h.2 i l, wave_per k i l]⟩
lemma Nice.integral {f : Pos N → ℂ} (h : Nice f) (i l) : ∫ x in Set.Icc 0 1, pd i l f x = 0 := by
  have hc := (h.d i l).1.continuous
  --> hc : Continuous (pd i l f)
  obtain ⟨F, hF⟩ := descend hc (h.d i l).2
  --> F : C(Tor N, ℂ);  hF : ∀ (x : Pos N), pd i l f x = F (wrap x)
  have a (y : Pos N) : ∫ x in Set.Icc 0 1, pd i l f (x + y) = ∫ x in Set.Icc 0 1, pd i l f x := by
    simp only [hF]
    --> ⊢ ∫ (x : Pos N) in Set.Icc 0 1, F (wrap (x + y)) = ∫ (x : Pos N) in Set.Icc 0 1, F (wrap x)
    rw [integral_wrap F.continuous, ← integral_add_right_eq_self F (wrap y), ← integral_wrap (by fun_prop)]; /-> ⊢ ∫ (x : Pos N) in Set.Icc 0 1, F (wrap (x + y)) = ∫ (x : Pos N) in Set.Icc 0 1, F (wrap x + wrap y) -/ rfl
  have b (x : Pos N) : ∫ t in Set.Icc (0 : ℝ) 1, pd i l f (x + t • dir i l) = 0 := by
    rw [integral_Icc_eq_integral_Ioc, ← intervalIntegral.integral_of_le zero_le_one,
      intervalIntegral.integral_eq_sub_of_hasDerivAt (f := fun t : ℝ => f (x + t • dir i l))]
    --> ⊢ f (x + 1 • dir i l) - f (x + 0 • dir i l) = 0
    · simp [h.2 i l]
    --> ⊢ ∀ x_1 ∈ Set.uIcc 0 1, HasDerivAt (fun t => f (x + t • dir i l)) (pd i l f (x + x_1 • dir i l)) x_1
    · intro t _
      --> t : ℝ;  a✝ : t ∈ Set.uIcc 0 1
      --> ⊢ HasDerivAt (fun t => f (x + t • dir i l)) (pd i l f (x + t • dir i l)) t
      exact (h.diff _).comp_hasDerivAt t (by simpa using ((hasDerivAt_id t).smul_const (dir i l)).const_add x)
    --> ⊢ IntervalIntegrable (fun x_1 => pd i l f (x + x_1 • dir i l)) volume 0 1
    · exact Continuous.intervalIntegrable (by fun_prop) _ _
  have := integral_integral_swap (μ := volume.restrict (Set.Icc (0 : Pos N) 1)) (ν := volume.restrict (Set.Icc (0 : ℝ) 1))
    (f := fun x t => pd i l f (x + t • dir i l)) (by
      --> ⊢ Integrable (Function.uncurry fun x t => pd i l f (x + t • dir i l)) ((volume.restrict (Set.Icc 0 1)).prod (volume.restrict (Set.Icc 0 1)))
      rw [Measure.prod_restrict]
      --> ⊢ Integrable … ((volume.prod volume).restrict (Set.Icc 0 1 ×ˢ Set.Icc 0 1))
      exact (Continuous.continuousOn (by fun_prop)).integrableOn_compact (isCompact_Icc.prod isCompact_Icc))
  --> this : ∫ (x : Pos N) in Set.Icc 0 1, ∫ (y : ℝ) in Set.Icc 0 1, pd i l f (x + y • dir i l) = ∫ (y : ℝ) in Set.Icc 0 1, ∫ (x : Pos N) in Set.Icc 0 1, pd i l f (x + y • dir i l)
  simpa [a, b] using this.symm
lemma Nice.fc_d {f : Pos N → ℂ} (h : Nice f) (i l k) : fc (pd i l f) k = k i l * (2 * Real.pi * Complex.I) * fc f k := by
  have e x : pd i l (fun x => wave k x * f x) x = wave k x * pd i l f x - k i l * (2 * Real.pi * Complex.I) * (wave k x * f x) := by
    have : HasFDerivAt (fun x => wave k x * f x) _ x := ((phase k).hasFDerivAt.neg.cexp).mul (h.diff x)
    --> this : HasFDerivAt (fun x => wave k x * f x) (Complex.exp ((-⇑(phase k)) x) • fderiv ℝ f x + f x • Complex.exp ((-⇑(phase k)) x) • -phase k) x
    rw [pd, this.fderiv]; simp [phase_dir, wave, pd]; /-> ⊢ Complex.exp (-(phase k) x) * (fderiv ℝ f x) (dir i l) + -(f x * (Complex.exp (-(phase k) x) * (↑(k i l) * (2 * ↑Real.pi * Complex.I)))) = Complex.exp (-(phase k) x) * (fderiv ℝ f x) (dir i l) - … * (Complex.exp (-(phase k) x) * f x) -/ ring
  have := (h.mul k).integral i l
  --> this : ∫ (x : Pos N) in Set.Icc 0 1, pd i l (fun x => wave k x * f x) x = 0
  simp only [e] at this
  --> this : ∫ (x : Pos N) in Set.Icc 0 1, wave k x * pd i l f x - ↑(k i l) * (2 * ↑Real.pi * Complex.I) * (wave k x * f x) = 0
  rwa [integral_sub ((h.d i l).mul k).1.continuous.integrableOn_Icc ((h.mul k).1.continuous.integrableOn_Icc.const_mul _),
    integral_const_mul, sub_eq_zero] at this
def wt (f : Pos N → ℂ) (k : Fin N → V) : ℝ := (fc f k).re * (fc f k).re + (fc f k).im * (fc f k).im
lemma Nice.sum {f : Pos N → ℂ} (h : Nice f) : HasSum (wt f) (∫ x in Set.Icc 0 1, (conj (f x) * f x).re) :=
  parseval h.1.continuous h.2 h.1.continuous h.2
lemma Nice.wt_d {f : Pos N → ℂ} (h : Nice f) (i l k) : wt (pd i l f) k = 4 * Real.pi ^ 2 * ((k i l : ℝ) ^ 2 * wt f k) := by
  simp [wt, h.fc_d]; /-> ⊢ ↑(k i l) * (2 * Real.pi) * (fc f k).im * (↑(k i l) * (2 * Real.pi) * (fc f k).im) + ↑(k i l) * (2 * Real.pi) * (fc f k).re * (↑(k i l) * (2 * Real.pi) * (fc f k).re) = 4 * Real.pi ^ 2 * (↑(k i l) ^ 2 * ((fc f k).re * (fc f k).re + (fc f k).im * (fc f k).im)) -/ ring
lemma Nice.kin {f : Pos N → ℂ} (h : Nice f) : HasSum (fun k => kin k * wt f k)
    ((∑ i, ∑ l, ∫ x in Set.Icc 0 1, (conj (pd i l f x) * pd i l f x).re) / (4 * Real.pi ^ 2)) := by
  refine ((hasSum_sum fun i _ => hasSum_sum fun l _ => (h.d i l).sum).div_const _).congr_fun fun k => ?_
  --> k : Fin N → V  ⊢ Gas.kin k * wt f k = (∑ i, ∑ i_1, wt (pd i i_1 f) k) / (4 * Real.pi ^ 2)
  simp only [h.wt_d, ← mul_sum, ← sum_mul, Gas.kin, nsq]; /-> ⊢ (∑ i, ∑ k_1, ↑(k i k_1) ^ 2) * wt f k = 4 * Real.pi ^ 2 * ((∑ i, ∑ i_1, ↑(k i i_1) ^ 2) * wt f k) / (4 * Real.pi ^ 2) -/ field_simp
lemma Nice.sob {f : Pos N → ℂ} (h : Nice f) {c : (Fin N → V) → ℝ} (hc : ∀ k, c k ^ 2 ≤ wt f k) : Sob c := by
  have : Summable fun k => Gas.kin k ^ 2 * wt f k := by
    refine ((summable_sum (s := univ) fun i _ => summable_sum (s := univ) fun l _ => (h.d i l).kin.summable).div_const (4 * Real.pi ^ 2)).congr fun k => ?_
    --> k : Fin N → V
    --> ⊢ (∑ i, ∑ i_1, Gas.kin k * wt (pd i i_1 f) k) / (4 * Real.pi ^ 2) = Gas.kin k ^ 2 * wt f k
    simp only [h.wt_d, ← mul_sum, ← sum_mul, Gas.kin, nsq]; /-> ⊢ (∑ i, ∑ k_1, ↑(k i k_1) ^ 2) * (4 * Real.pi ^ 2 * ((∑ i, ∑ i_1, ↑(k i i_1) ^ 2) * wt f k)) / (4 * Real.pi ^ 2) = (∑ i, ∑ k_1, ↑(k i k_1) ^ 2) ^ 2 * wt f k -/ field_simp
  refine Summable.of_nonneg_of_le (fun _ => sq_nonneg _) (fun k => ?_) ((h.sum.summable.add (h.kin.summable.mul_left 2)).add this)
  --> k : Fin N → V
  --> ⊢ ((1 + Gas.kin k) * c k) ^ 2 ≤ wt f k + 2 * (Gas.kin k * wt f k) + Gas.kin k ^ 2 * wt f k
  nlinarith [mul_le_mul_of_nonneg_left (hc k) (sq_nonneg (1 + Gas.kin k))]
lemma fc_perm (f : Pos N → ℂ) (e : Equiv.Perm (Fin N)) (k) : fc f (k ∘ e) = fc (fun x => f (x ∘ e)) k := by
  have m := (volume_measurePreserving_piCongrLeft (fun _ : Fin N => Fin 3 → ℝ) e).symm
  --> m : MeasurePreserving (⇑(MeasurableEquiv.piCongrLeft (fun x => Fin 3 → ℝ) e).symm) volume volume
  have a (x : Pos N) : (MeasurableEquiv.piCongrLeft (fun _ : Fin N => Fin 3 → ℝ) e).symm x = x ∘ e := rfl
  --> a : ∀ (x : Pos N), (MeasurableEquiv.piCongrLeft (fun x => Fin 3 → ℝ) e).symm x = x ∘ ⇑e
  unfold fc
  --> ⊢ ∫ (x : Pos N) in Set.Icc 0 1, wave (k ∘ ⇑e) x * f x = ∫ (x : Pos N) in Set.Icc 0 1, wave k x * (fun x => f (x ∘ ⇑e)) x
  rw [← m.setIntegral_preimage_emb (MeasurableEquiv.measurableEmbedding _)]
  --> ⊢ ∫ (x : Fin N → Fin 3 → ℝ) in ⇑(MeasurableEquiv.piCongrLeft (fun x => Fin 3 → ℝ) e).symm ⁻¹' Set.Icc 0 1, wave (k ∘ ⇑e) ((MeasurableEquiv.piCongrLeft (fun x => Fin 3 → ℝ) e).symm x) * f ((MeasurableEquiv.piCongrLeft (fun x => Fin 3 → ℝ) e).symm x) = …
  congr 1
  --> ⊢ volume.restrict (… ⁻¹' Set.Icc 0 1) = volume.restrict (Set.Icc 0 1)
  · congr 1; ext x
    --> x : Fin N → Fin 3 → ℝ
    --> ⊢ x ∈ ⇑(MeasurableEquiv.piCongrLeft (fun x => Fin 3 → ℝ) e).symm ⁻¹' Set.Icc 0 1 ↔ x ∈ Set.Icc 0 1
    exact and_congr (e.forall_congr_right (q := fun i => 0 ≤ x i)) (e.forall_congr_right (q := fun i => x i ≤ 1))
  --> ⊢ (fun x => …) = fun x => wave k x * (fun x => f (x ∘ ⇑e)) x
  · ext x; simp only [a, wave, phase_apply, Function.comp_apply]
    --> x : Fin N → Fin 3 → ℝ
    --> ⊢ Complex.exp (-(↑(2 * Real.pi * ∑ x_1, ∑ x_2, ↑(k (e x_1) x_2) * x (e x_1) x_2) * Complex.I)) * f (x ∘ ⇑e) = Complex.exp (-(↑(2 * Real.pi * ∑ i, ∑ l, ↑(k i l) * x i l) * Complex.I)) * f (x ∘ ⇑e)
    rw [Equiv.sum_comp e fun i => ∑ l, (k i l : ℝ) * x i l]

theorem energy_of_finite {up : ℕ} {E : ℝ}
    (H : FiniteBound electrons up (2 * Real.pi ^ 2 / side ^ 2) (1 / (Real.pi * side)) E) : EnergyAtLeast up E := by
  intro ψ sm per anti
  --> ψ : Positions → ℝ;  sm : ContDiff ℝ (↑⊤) ψ
  --> per : ∀ (i : Fin electrons) (k : Fin 3) (x : Positions), ψ (x + Pi.single i (Pi.single k 1)) = ψ x
  --> anti : ∀ (i j : Fin electrons), i ≠ j → (↑i < up ↔ ↑j < up) → ∀ (x : Fin electrons → Fin 3 → ℝ), ψ (x ∘ ⇑(Equiv.swap i j)) = -ψ x
  --> ⊢ E * ∫ (x : Positions) in cube, ψ x ^ 2 ≤ kinetic ψ + coulomb ψ
  let f : Pos electrons → ℂ := fun x => ψ x
  have h : Nice f := ⟨Complex.ofRealCLM.contDiff.comp sm, fun i l x => congrArg Complex.ofReal (per i l x)⟩
  have sw (i j : Fin electrons) (hij : i ≠ j) (hs : i.val < up ↔ j.val < up) k : fc f (k ∘ Equiv.swap i j) = -fc f k := by
    rw [fc_perm]; /-> ⊢ fc (fun x => f (x ∘ ⇑(Equiv.swap i j))) k = -fc f k -/ simp only [f, anti i j hij hs, fc, Complex.ofReal_neg, mul_neg, integral_neg]
  have sr : Sob fun k => (fc f k).re := h.sob fun k => by unfold wt; /-> k : Fin electrons → V  ⊢ (fc f k).re ^ 2 ≤ (fc f k).re * (fc f k).re + (fc f k).im * (fc f k).im -/ nlinarith
  have si : Sob fun k => (fc f k).im := h.sob fun k => by unfold wt; /-> k : Fin electrons → V  ⊢ (fc f k).im ^ 2 ≤ (fc f k).re * (fc f k).re + (fc f k).im * (fc f k).im -/ nlinarith
  have ar := above_of_finite H sr fun i j a b k => by simp only [sw i j a b, Complex.neg_re]
  --> ar : Above (2 * Real.pi ^ 2 / side ^ 2) (1 / (Real.pi * side)) E fun k => (fc f k).re
  have ai := above_of_finite H si fun i j a b k => by simp only [sw i j a b, Complex.neg_im]
  --> ai : Above (2 * Real.pi ^ 2 / side ^ 2) (1 / (Real.pi * side)) E fun k => (fc f k).im
  have e0 := h.sum.unique (sr.sq.hasSum.add si.sq.hasSum)
  --> e0 : ∫ (x : Pos electrons) in Set.Icc 0 1, ((starRingEnd ℂ) (f x) * f x).re = ∑' (b : Fin electrons → V), (fc f b).re * (fc f b).re + ∑' (b : Fin electrons → V), (fc f b).im * (fc f b).im
  have e1 := h.kin.unique ((sr.kinetic.hasSum.add si.kinetic.hasSum).congr_fun fun k => by unfold wt; /-> k : Fin electrons → V  ⊢ kin k * ((fc f k).re * (fc f k).re + (fc f k).im * (fc f k).im) = kin k * ((fc f k).re * (fc f k).re) + kin k * ((fc f k).im * (fc f k).im) -/ ring)
  --> e1 : (∑ i, ∑ l, ∫ (x : Pos electrons) in Set.Icc 0 1, ((starRingEnd ℂ) (pd i l f x) * pd i l f x).re) / (4 * Real.pi ^ 2) = ∑' (b : Fin electrons → V), kin b * ((fc f b).re * (fc f b).re) + ∑' (b : Fin electrons → V), kin b * ((fc f b).im * (fc f b).im)
  have n0 : ∫ x in Set.Icc 0 1, (conj (f x) * f x).re = ∫ x in cube, ψ x ^ 2 := by simp [f, cube, sq]
  have d i l x : pd i l f x = fderiv ℝ ψ x (dir i l) := by
    have : HasFDerivAt f _ x := Complex.ofRealCLM.hasFDerivAt.comp x (sm.differentiable (by simp) x).hasFDerivAt
    --> this : HasFDerivAt f (Complex.ofRealCLM ∘SL fderiv ℝ ψ x) x
    rw [pd, this.fderiv]; /-> ⊢ (Complex.ofRealCLM ∘SL fderiv ℝ ψ x) (dir i l) = ↑((fderiv ℝ ψ x) (dir i l)) -/ rfl
  have cd := sm.continuous_fderiv (by simp)
  --> cd : Continuous (fderiv ℝ ψ)
  have cψ := sm.continuous
  --> cψ : Continuous ψ
  have n1 : kinetic ψ = (∑ i, ∑ l, ∫ x in Set.Icc 0 1, (conj (pd i l f x) * pd i l f x).re) / (2 * side ^ 2) := by
    rw [kinetic, cube, integral_finsetSum _ fun i _ => Continuous.integrableOn_Icc (by fun_prop), sum_div]
    --> ⊢ ∑ i, ∫ (a : Positions) in Set.Icc 0 1, ∑ k, (fderiv ℝ ψ a) (Pi.single i (Pi.single k 1)) ^ 2 / (2 * side ^ 2) = ∑ i, (∑ l, …) / (2 * side ^ 2)
    refine sum_congr rfl fun i _ => ?_
    --> i : Fin electrons;  x✝ : i ∈ univ
    --> ⊢ ∫ (a : Positions) in Set.Icc 0 1, ∑ k, (fderiv ℝ ψ a) (Pi.single i (Pi.single k 1)) ^ 2 / (2 * side ^ 2) = (∑ l, ∫ (x : Pos electrons) in Set.Icc 0 1, ((starRingEnd ℂ) (pd i l f x) * pd i l f x).re) / (2 * side ^ 2)
    rw [integral_finsetSum _ fun i _ => Continuous.integrableOn_Icc (by fun_prop), sum_div]
    --> ⊢ ∑ i_1, ∫ (a : Positions) in Set.Icc 0 1, (fderiv ℝ ψ a) (Pi.single i (Pi.single i_1 1)) ^ 2 / (2 * side ^ 2) = ∑ i_1, (∫ (x : Pos electrons) in Set.Icc 0 1, ((starRingEnd ℂ) (pd i i_1 f x) * pd i i_1 f x).re) / (2 * side ^ 2)
    refine sum_congr rfl fun l _ => ?_
    --> l : Fin 3;  x✝ : l ∈ univ
    --> ⊢ ∫ (a : Positions) in Set.Icc 0 1, (fderiv ℝ ψ a) (Pi.single i (Pi.single l 1)) ^ 2 / (2 * side ^ 2) = (∫ (x : Pos electrons) in Set.Icc 0 1, ((starRingEnd ℂ) (pd i l f x) * pd i l f x).re) / (2 * side ^ 2)
    rw [integral_div]; /-> ⊢ (∫ (a : Positions) in Set.Icc 0 1, …) / (2 * side ^ 2) = … -/ simp [d, dir, sq]
  have n2 (m : V) : ∫ x in cube, ∑ i, ∑ j ∈ Iio i, Real.cos (2 * Real.pi * ∑ k, m k * (x i k - x j k)) * ψ x ^ 2 =
      pot (fun k => (fc f k).re) m + pot (fun k => (fc f k).im) m := by
    rw [cube, integral_finsetSum _ fun i _ => Continuous.integrableOn_Icc (by fun_prop), pot, pot, ← sum_add_distrib]
    --> ⊢ ∑ i, ∫ (a : Positions) in Set.Icc 0 1, ∑ j < i, Real.cos (2 * Real.pi * ∑ k, ↑(m k) * (a i k - a j k)) * ψ a ^ 2 = ∑ x, (∑ j < x, ∑' (k : Fin electrons → V), (fc f k).re * (fc f (k + hop x j m)).re + ∑ j < x, ∑' (k : Fin electrons → V), (fc f k).im * (fc f (k + hop x j m)).im)
    refine sum_congr rfl fun i _ => ?_
    --> i : Fin electrons;  x✝ : i ∈ univ
    --> ⊢ … = ∑ j < i, ∑' (k : Fin electrons → V), (fc f k).re * (fc f (k + hop i j m)).re + ∑ j < i, ∑' (k : Fin electrons → V), (fc f k).im * (fc f (k + hop i j m)).im
    rw [integral_finsetSum _ fun i _ => Continuous.integrableOn_Icc (by fun_prop), ← sum_add_distrib]
    --> ⊢ ∑ i_1 < i, ∫ (a : Positions) in Set.Icc 0 1, Real.cos (2 * Real.pi * ∑ k, ↑(m k) * (a i k - a i_1 k)) * ψ a ^ 2 = ∑ x < i, (∑' (k : Fin electrons → V), (fc f k).re * (fc f (k + hop i x m)).re + ∑' (k : Fin electrons → V), (fc f k).im * (fc f (k + hop i x m)).im)
    refine sum_congr rfl fun j _ => ?_
    --> j : Fin electrons;  x✝ : j ∈ Iio i
    --> ⊢ ∫ (a : Positions) in Set.Icc 0 1, Real.cos (2 * Real.pi * ∑ k, ↑(m k) * (a i k - a j k)) * ψ a ^ 2 = ∑' (k : Fin electrons → V), (fc f k).re * (fc f (k + hop i j m)).re + ∑' (k : Fin electrons → V), (fc f k).im * (fc f (k + hop i j m)).im
    have p := parseval h.1.continuous h.2 (h.mul (hop i j m)).1.continuous (h.mul (hop i j m)).2
    --> p : HasSum (fun k => (fc f k).re * (fc (fun x => wave (hop i j m) x * f x) k).re + (fc f k).im * (fc (fun x => wave (hop i j m) x * f x) k).im) (∫ (x : Pos electrons) in Set.Icc 0 1, ((starRingEnd ℂ) (f x) * (wave (hop i j m) x * f x)).re)
    have e k : fc (fun x => wave (hop i j m) x * f x) k = fc f (k + hop i j m) := by simp only [fc, wave_add, mul_assoc]
    simp only [e] at p
    --> p : HasSum (fun k => (fc f k).re * (fc f (k + hop i j m)).re + (fc f k).im * (fc f (k + hop i j m)).im) …
    rw [← p.unique ((sr.shift _).hasSum.add (si.shift _).hasSum)]
    --> ⊢ … = ∫ (x : Pos electrons) in Set.Icc 0 1, ((starRingEnd ℂ) (f x) * (wave (hop i j m) x * f x)).re
    congr 1; ext x
    --> x : Positions  ⊢ Real.cos (2 * Real.pi * ∑ k, ↑(m k) * (x i k - x j k)) * ψ x ^ 2 = …
    have : ∑ a, ∑ l, (hop i j m a l : ℝ) * x a l = ∑ k, m k * (x i k - x j k) := by
      rw [sum_comm]; /-> ⊢ ∑ y, ∑ x_1, ↑(hop i j m x_1 y) * x x_1 y = ∑ k, ↑(m k) * (x i k - x j k) -/ simp [hop, Pi.single_apply, ite_apply, sub_mul, mul_sub]
    rw [wave, phase_apply, this]
    --> ⊢ … = ((starRingEnd ℂ) (f x) * (Complex.exp (-(↑(2 * Real.pi * ∑ k, ↑(m k) * (x i k - x j k)) * Complex.I)) * f x)).re
    generalize 2 * Real.pi * ∑ k, (m k : ℝ) * (x i k - x j k) = t
    --> t : ℝ  ⊢ Real.cos t * ψ x ^ 2 = ((starRingEnd ℂ) (f x) * (Complex.exp (-(↑t * Complex.I)) * f x)).re
    simp [f, Complex.exp_re]; /-> ⊢ Real.cos t * ψ x ^ 2 = ψ x * (Real.cos t * ψ x) -/ ring
  have n3 : coulomb ψ = ∑' m, 1 / (Real.pi * side) / nsq m * pot (fun k => (fc f k).re) m +
      ∑' m, 1 / (Real.pi * side) / nsq m * pot (fun k => (fc f k).im) m := by
    rw [← (sr.coulomb _).tsum_add (si.coulomb _), ← tsum_subtype_eq_of_support_subset (s := {m : V | m ≠ 0}) (fun m hm h0 => hm (by simp [h0]))]
    --> ⊢ coulomb ψ = ∑' (x : ↑{m | m ≠ 0}), (1 / (Real.pi * side) / nsq ↑x * pot (fun k => (fc f k).re) ↑x + 1 / (Real.pi * side) / nsq ↑x * pot (fun k => (fc f k).im) ↑x)
    refine tsum_congr fun m => ?_
    --> m : { m // m ≠ 0 }
    --> ⊢ 1 / (Real.pi * side * ∑ k, ↑(↑m k) ^ 2) * ∫ (x : Positions) in cube, ∑ i, ∑ j < i, Real.cos (2 * Real.pi * ∑ k, ↑(↑m k) * (x i k - x j k)) * ψ x ^ 2 = 1 / (Real.pi * side) / nsq ↑m * pot (fun k => (fc f k).re) ↑m + 1 / (Real.pi * side) / nsq ↑m * pot (fun k => (fc f k).im) ↑m
    rw [n2, div_div, mul_add]; /-> ⊢ … * pot (fun k => (fc f k).re) ↑m + 1 / (Real.pi * side * ∑ k, ↑(↑m k) ^ 2) * pot (fun k => (fc f k).im) ↑m = 1 / (Real.pi * side * nsq ↑m) * pot (fun k => (fc f k).re) ↑m + 1 / (Real.pi * side * nsq ↑m) * pot (fun k => (fc f k).im) ↑m -/ rfl
  have n4 : kinetic ψ = 2 * Real.pi ^ 2 / side ^ 2 * ((∑ i, ∑ l, ∫ x in Set.Icc 0 1, (conj (pd i l f x) * pd i l f x).re) / (4 * Real.pi ^ 2)) := by
    rw [n1]; generalize (∑ i, ∑ l, ∫ x in Set.Icc 0 1, (conj (pd i l f x) * pd i l f x).re) = t
    --> t : ℝ  ⊢ t / (2 * side ^ 2) = 2 * Real.pi ^ 2 / side ^ 2 * (t / (4 * Real.pi ^ 2))
    field_simp; /-> ⊢ t * 4 / side ^ 2 = t * 2 ^ 2 / side ^ 2 -/ ring
  rw [← n0, n3, n4, e0, e1]
  unfold Above at ar ai
  --> ar : E * ∑' (k : Fin electrons → V), (fun k => (fc f k).re) k * (fun k => (fc f k).re) k ≤ 2 * Real.pi ^ 2 / side ^ 2 * ∑' (k : Fin electrons → V), kin k * ((fun k => (fc f k).re) k * (fun k => (fc f k).re) k) + ∑' (m : V), 1 / (Real.pi * side) / nsq m * pot (fun k => (fc f k).re) m
  --> ai : E * ∑' (k : Fin electrons → V), (fun k => (fc f k).im) k * (fun k => (fc f k).im) k ≤ 2 * Real.pi ^ 2 / side ^ 2 * ∑' (k : Fin electrons → V), kin k * ((fun k => (fc f k).im) k * (fun k => (fc f k).im) k) + ∑' (m : V), 1 / (Real.pi * side) / nsq m * pot (fun k => (fc f k).im) m
  --> ⊢ (long)
  linarith

end Gas
end

/-! # Fock space, and the state that a set of Fourier coefficients defines -/
noncomputable section
namespace Gas
open Finset

attribute [-simp] Finsupp.single_mul
abbrev Mode := V × Bool
abbrev Fock := Finset Mode →₀ ℝ
def tau (m x : Mode) : ℝ := if Encodable.encode x < Encodable.encode m then -1 else 1
def sgn (m : Mode) (S : Finset Mode) : ℝ := ∏ x ∈ S, tau m x
lemma tau_sq (m x) : tau m x * tau m x = 1 := by unfold tau; /-> ⊢ ((if Encodable.encode x < Encodable.encode m then -1 else 1) * if Encodable.encode x < Encodable.encode m then -1 else 1) = 1 -/ split_ifs <;> norm_num
lemma tau_self (m) : tau m m = 1 := by simp [tau]
lemma tau_swap {m x} (h : m ≠ x) : tau m x = -tau x m := by
  have := Encodable.encode_injective.ne h
  --> this : Encodable.encode m ≠ Encodable.encode x
  unfold tau; /-> ⊢ (if Encodable.encode x < Encodable.encode m then -1 else 1) = -if Encodable.encode m < Encodable.encode x then -1 else 1 -/ split_ifs <;> first | omega | norm_num
lemma sgn_sq (m S) : sgn m S * sgn m S = 1 := by simp [sgn, ← prod_mul_distrib, tau_sq]
lemma sgn_insert (m) {x S} (h : x ∉ S) : sgn m (insert x S) = tau m x * sgn m S := prod_insert h
lemma sgn_erase (m) {x S} (h : x ∈ S) : sgn m (S.erase x) = tau m x * sgn m S := by
  rw [sgn, sgn, ← mul_prod_erase S _ h, ← mul_assoc, tau_sq, one_mul]
def an (m : Mode) : Fock →ₗ[ℝ] Fock :=
  Finsupp.linearCombination ℝ fun S => if m ∈ S then Finsupp.single (S.erase m) (sgn m S) else 0
def cr (m : Mode) : Fock →ₗ[ℝ] Fock :=
  Finsupp.linearCombination ℝ fun S => if m ∈ S then 0 else Finsupp.single (insert m S) (sgn m S)
def ip : Fock →ₗ[ℝ] Fock →ₗ[ℝ] ℝ := Finsupp.linearCombination ℝ fun S => Finsupp.lapply S
def vac : Fock := Finsupp.single ∅ 1
lemma ip_single (S a v) : ip (Finsupp.single S a) v = a * v S := by simp [ip]
lemma ip_eq {u : Fock} (v : Fock) {T} (h : u.support ⊆ T) : ip u v = ∑ S ∈ T, u S * v S := by
  rw [ip, Finsupp.linearCombination_apply, Finsupp.sum_of_support_subset _ h _ (by simp)]; /-> ⊢ (∑ x ∈ T, u x • Finsupp.lapply x) v = ∑ S ∈ T, u S * v S -/ simp
lemma ip_comm (u v) : ip u v = ip v u := by
  rw [ip_eq v (subset_union_left (s₂ := v.support)), ip_eq u (subset_union_right (s₁ := u.support))]; /-> ⊢ ∑ S ∈ u.support ∪ v.support, u S * v S = ∑ S ∈ u.support ∪ v.support, v S * u S -/ simp only [mul_comm]
lemma ip_nonneg (u) : 0 ≤ ip u u := by rw [ip_eq u le_rfl]; /-> ⊢ 0 ≤ ∑ S ∈ u.support, u S * u S -/ exact sum_nonneg fun _ _ => mul_self_nonneg _
lemma an_single (m S a) : an m (Finsupp.single S a) = if m ∈ S then Finsupp.single (S.erase m) (a * sgn m S) else 0 := by simp [an]
lemma cr_single (m S a) : cr m (Finsupp.single S a) = if m ∈ S then 0 else Finsupp.single (insert m S) (a * sgn m S) := by simp [cr]
lemma ip_cr (m u v) : ip (cr m u) v = ip u (an m v) := by
  induction u using Finsupp.induction_linear with
  --> ⊢ (ip ((cr m) 0)) v = (ip 0) ((an m) v)
  | zero => simp
  --> f g : Finset Mode →₀ ℝ;  a : (ip ((cr m) f)) v = (ip f) ((an m) v)
  --> b : (ip ((cr m) g)) v = (ip g) ((an m) v)  ⊢ (ip ((cr m) (f + g))) v = (ip (f + g)) ((an m) v)
  | add f g a b => simp [a, b]
  | single S a =>
    --> S : Finset Mode;  a : ℝ  ⊢ (ip ((cr m) fun₀ | S => a)) v = (ip fun₀ | S => a) ((an m) v)
    induction v using Finsupp.induction_linear with
    --> ⊢ (ip ((cr m) fun₀ | S => a)) 0 = (ip fun₀ | S => a) ((an m) 0)
    | zero => simp
    --> f g : Finset Mode →₀ ℝ;  a : (ip ((cr m) fun₀ | S => a✝)) f = (ip fun₀ | S => a✝) ((an m) f)
    --> b : (ip ((cr m) fun₀ | S => a✝)) g = (ip fun₀ | S => a✝) ((an m) g)
    --> ⊢ (ip ((cr m) fun₀ | S => a✝)) (f + g) = (ip fun₀ | S => a✝) ((an m) (f + g))
    | add f g a b => simp [a, b]
    | single T b =>
      --> T : Finset Mode;  b : ℝ
      --> ⊢ ((ip ((cr m) fun₀ | S => a)) fun₀ | T => b) = (ip fun₀ | S => a) ((an m) fun₀ | T => b)
      rw [an_single, cr_single]
      --> ⊢ ((ip (if m ∈ S then 0 else fun₀ | insert m S => a * sgn m S)) fun₀ | T => b) = (ip fun₀ | S => a) (if m ∈ T then fun₀ | T.erase m => b * sgn m T else 0)
      split_ifs with h1 h2 h2
      --> h1 : m ∈ S;  h2 : m ∈ T
      --> ⊢ ((ip 0) fun₀ | T => b) = (ip fun₀ | S => a) fun₀ | T.erase m => b * sgn m T
      · have : T.erase m ≠ S := by grind
        simp [ip_single, Finsupp.single_apply, this]
      --> h1 : m ∈ S;  h2 : m ∉ T  ⊢ ((ip 0) fun₀ | T => b) = (ip fun₀ | S => a) 0
      · simp
      --> h1 : m ∉ S;  h2 : m ∈ T
      --> ⊢ ((ip fun₀ | insert m S => a * sgn m S) fun₀ | T => b) = (ip fun₀ | S => a) fun₀ | T.erase m => b * sgn m T
      · by_cases h : T = insert m S
        --> h : T = insert m S
        · subst h; simp [ip_single, h1, sgn_insert, tau_self]; /-> h2 : m ∈ insert m S  ⊢ a * sgn m S * b = a * (b * sgn m S) -/ ring
        --> h : ¬T = insert m S
        · have : T.erase m ≠ S := fun e => h (by rw [← e, insert_erase h2])
          simp [ip_single, Finsupp.single_apply, this, h]
      --> h1 : m ∉ S;  h2 : m ∉ T
      --> ⊢ ((ip fun₀ | insert m S => a * sgn m S) fun₀ | T => b) = (ip fun₀ | S => a) 0
      · have : T ≠ insert m S := by grind
        simp [ip_single, Finsupp.single_apply, this]
lemma ip_cr' (m u v) : ip u (cr m v) = ip (an m u) v := by rw [ip_comm, ip_cr, ip_comm]
lemma an_cr (m x v) : an m (cr x v) = (if m = x then v else 0) - cr x (an m v) := by
  induction v using Finsupp.induction_linear with
  --> ⊢ (an m) ((cr x) 0) = (if m = x then 0 else 0) - (cr x) ((an m) 0)
  | zero => simp
  --> f g : Finset Mode →₀ ℝ;  a : (an m) ((cr x) f) = (if m = x then f else 0) - (cr x) ((an m) f)
  --> b : (an m) ((cr x) g) = (if m = x then g else 0) - (cr x) ((an m) g)
  --> ⊢ (an m) ((cr x) (f + g)) = (if m = x then f + g else 0) - (cr x) ((an m) (f + g))
  | add f g a b => simp only [map_add, a, b]; /-> ⊢ (if m = x then f else 0) - (cr x) ((an m) f) + ((if m = x then g else 0) - (cr x) ((an m) g)) = (if m = x then f + g else 0) - ((cr x) ((an m) f) + (cr x) ((an m) g)) -/ split_ifs <;> abel
  | single S a =>
    --> S : Finset Mode;  a : ℝ
    --> ⊢ (an m) ((cr x) fun₀ | S => a) = (if m = x then fun₀ | S => a else 0) - (cr x) ((an m) fun₀ | S => a)
    by_cases h : m = x
    --> h : m = x
    · subst h
      --> ⊢ (an m) ((cr m) fun₀ | S => a) = (if m = m then fun₀ | S => a else 0) - (cr m) ((an m) fun₀ | S => a)
      by_cases h1 : m ∈ S <;> simp [an_single, cr_single, h1, sgn_insert, sgn_erase, tau_self, mul_assoc, sgn_sq]
    --> h : ¬m = x
    · by_cases h1 : m ∈ S <;> by_cases h2 : x ∈ S <;>
        simp [an_single, cr_single, h1, h2, h, Ne.symm h, sgn_insert, sgn_erase]
      --> h1 : m ∈ S;  h2 : x ∉ S
      --> ⊢ (fun₀ | (insert x S).erase m => a * sgn x S * (tau m x * sgn m S)) = -fun₀ | insert x (S.erase m) => a * sgn m S * (tau x m * sgn x S)
      rw [erase_insert_of_ne (Ne.symm h), ← Finsupp.single_neg, tau_swap h]; congr 1; /-> ⊢ a * sgn x S * (-tau x m * sgn m S) = -(a * sgn m S * (tau x m * sgn x S)) -/ ring
lemma an_an (m x v) : an m (an x v) = -an x (an m v) := by
  induction v using Finsupp.induction_linear with
  --> ⊢ (an m) ((an x) 0) = -(an x) ((an m) 0)
  | zero => simp
  --> f g : Finset Mode →₀ ℝ;  a : (an m) ((an x) f) = -(an x) ((an m) f)
  --> b : (an m) ((an x) g) = -(an x) ((an m) g)  ⊢ (an m) ((an x) (f + g)) = -(an x) ((an m) (f + g))
  | add f g a b => simp only [map_add]; rw [a, b]; /-> ⊢ -(an x) ((an m) f) + -(an x) ((an m) g) = -((an x) ((an m) f) + (an x) ((an m) g)) -/ abel
  | single S a =>
    --> S : Finset Mode;  a : ℝ  ⊢ (an m) ((an x) fun₀ | S => a) = -(an x) ((an m) fun₀ | S => a)
    by_cases h : m = x
    --> h : m = x
    · subst h
      --> ⊢ (an m) ((an m) fun₀ | S => a) = -(an m) ((an m) fun₀ | S => a)
      by_cases h1 : m ∈ S <;> simp [an_single, h1]
    --> h : ¬m = x
    · by_cases h1 : m ∈ S <;> by_cases h2 : x ∈ S <;> simp [an_single, h1, h2, h, Ne.symm h, sgn_erase]
      --> h1 : m ∈ S;  h2 : x ∈ S
      --> ⊢ (fun₀ | (S.erase x).erase m => a * sgn x S * (tau m x * sgn m S)) = -fun₀ | (S.erase m).erase x => a * sgn m S * (tau x m * sgn x S)
      rw [erase_right_comm, ← Finsupp.single_neg, tau_swap h]; congr 1; ring
lemma an_vac (m) : an m vac = 0 := by simp [vac, an_single]
lemma ip_vac : ip vac vac = 1 := by simp [vac, ip_single]
attribute [irreducible] an cr ip vac

def slater : {n : ℕ} → (Fin n → Mode) → Fock
  | 0, _ => vac
  | _ + 1, m => cr (m 0) (slater fun i => m i.succ)
lemma slater_succ {n} (m : Fin (n + 1) → Mode) : slater m = cr (m 0) (slater fun i => m i.succ) := by rw [slater]
lemma an_slater_zero {n} (m : Fin n → Mode) (r) (h : ∀ i, r ≠ m i) : an r (slater m) = 0 := by
  induction n with
  --> m : Fin 0 → Mode;  h : ∀ (i : Fin 0), r ≠ m i
  | zero => simp [slater, an_vac]
  --> ih : ∀ (m : Fin n → Mode), (∀ (i : Fin n), r ≠ m i) → (an r) (slater m) = 0;  m : Fin (n + 1) → Mode
  --> h : ∀ (i : Fin (n + 1)), r ≠ m i
  | succ n ih => simp [slater_succ, an_cr, h 0, ih _ fun i => h i.succ]
lemma hop_slater {n} (m : Fin n → Mode) (p r) :
    cr p (an r (slater m)) = ∑ i, if r = m i then slater (Function.update m i p) else 0 := by
  induction n with
  --> m : Fin 0 → Mode
  | zero => simp [slater, an_vac]
  | succ n ih =>
    --> ih : ∀ (m : Fin n → Mode), (cr p) ((an r) (slater m)) = ∑ i, if r = m i then slater (Function.update m i p) else 0
    --> m : Fin (n + 1) → Mode
    have cc x v : cr p (cr x v) = -cr x (cr p v) := by
      ext S
      --> S : Finset Mode  ⊢ ((cr p) ((cr x) v)) S = (-(cr x) ((cr p) v)) S
      have e (w : Fock) : w S = ip (Finsupp.single S 1) w := by simp [ip_single]
      rw [e, e (-_), map_neg]; simp only [ip_cr']; rw [an_an]; /-> ⊢ (ip (-(an p) ((an x) fun₀ | S => 1))) v = -(ip ((an p) ((an x) fun₀ | S => 1))) v -/ simp
    rw [Fin.sum_univ_succ, slater_succ m, an_cr, map_sub, cc, sub_neg_eq_add, ih, map_sum]
    --> ⊢ (cr p) (if r = m 0 then slater fun i => m i.succ else 0) + ∑ x, (cr (m 0)) (if r = m x.succ then slater (Function.update (fun i => m i.succ) x p) else 0) = (if r = m 0 then slater (Function.update m 0 p) else 0) + ∑ i, if r = m i.succ then slater (Function.update m i.succ p) else 0
    congr 1
    --> ⊢ … = if r = m 0 then slater (Function.update m 0 p) else 0
    · split_ifs <;> simp [slater_succ]
    --> ⊢ ∑ x, (cr (m 0)) (if r = m x.succ then slater (Function.update (fun i => m i.succ) x p) else 0) = ∑ i, if r = m i.succ then slater (Function.update m i.succ p) else 0
    · refine sum_congr rfl fun i _ => ?_
      --> i : Fin n;  x✝ : i ∈ univ
      --> ⊢ (cr (m 0)) (if r = m i.succ then slater (Function.update (fun i => m i.succ) i p) else 0) = …
      split_ifs
      --> h✝ : r = m i.succ
      --> ⊢ (cr (m 0)) (slater (Function.update (fun i => m i.succ) i p)) = slater (Function.update m i.succ p)
      · rw [slater_succ, Function.update_of_ne (Fin.succ_ne_zero i).symm]
        --> ⊢ … = (cr (m 0)) (slater fun i_1 => Function.update m i.succ p i_1.succ)
        congr 2; funext j; /-> j : Fin n  ⊢ Function.update (fun i => m i.succ) i p j = Function.update m i.succ p j.succ -/ simp [Function.update_apply]
      --> h✝ : ¬r = m i.succ  ⊢ (cr (m 0)) 0 = 0
      · simp
lemma an_slater {n} (m : Fin (n + 1) → Mode) (r) :
    an r (slater m) = ∑ i : Fin (n + 1), ((-1) ^ i.val * if r = m i then 1 else 0 : ℝ) • slater fun j => m (i.succAbove j) := by
  induction n with
  --> m : Fin (0 + 1) → Mode
  | zero => simp [slater, an_vac, an_cr]
  | succ n ih =>
    --> ih : ∀ (m : Fin (n + 1) → Mode), (an r) (slater m) = ∑ i, ((-1) ^ ↑i * if r = m i then 1 else 0) • slater fun j => m (i.succAbove j)
    --> m : Fin (n + 1 + 1) → Mode
    rw [Fin.sum_univ_succ, slater_succ m, an_cr, ih, map_sum, sub_eq_add_neg, ← sum_neg_distrib]
    --> ⊢ (if r = m 0 then slater fun i => m i.succ else 0) + ∑ x, -(cr (m 0)) (((-1) ^ ↑x * if r = m x.succ then 1 else 0) • slater fun j => m (x.succAbove j).succ) = (((-1) ^ ↑0 * if r = m 0 then 1 else 0) • slater fun j => m (Fin.succAbove 0 j)) + ∑ i, ((-1) ^ ↑i.succ * if r = m i.succ then 1 else 0) • slater fun j => m (i.succ.succAbove j)
    congr 1
    --> ⊢ (if r = m 0 then slater fun i => m i.succ else 0) = ((-1) ^ ↑0 * if r = m 0 then 1 else 0) • slater fun j => m (Fin.succAbove 0 j)
    · simp
    --> ⊢ ∑ x, -(cr (m 0)) (((-1) ^ ↑x * if r = m x.succ then 1 else 0) • slater fun j => m (x.succAbove j).succ) = ∑ i, ((-1) ^ ↑i.succ * if r = m i.succ then 1 else 0) • slater fun j => m (i.succ.succAbove j)
    · refine sum_congr rfl fun i _ => ?_
      --> i : Fin (n + 1);  x✝ : i ∈ univ
      --> ⊢ -(cr (m 0)) (((-1) ^ ↑i * if r = m i.succ then 1 else 0) • slater fun j => m (i.succAbove j).succ) = …
      rw [slater_succ (n := n)]; /-> ⊢ … = … • (cr (m (i.succ.succAbove 0))) (slater fun i_1 => m (i.succ.succAbove i_1.succ)) -/ split_ifs <;> simp [pow_succ]
lemma ip_slater {n} (m l : Fin n → Mode) :
    ip (slater m) (slater l) = Matrix.det (Matrix.of fun i j => if m i = l j then (1 : ℝ) else 0) := by
  induction n with
  --> m l : Fin 0 → Mode
  | zero => simp [slater, ip_vac]
  | succ n ih =>
    --> ih : ∀ (m l : Fin n → Mode), (ip (slater m)) (slater l) = (Matrix.of fun i j => if m i = l j then 1 else 0).det
    --> m l : Fin (n + 1) → Mode
    rw [slater_succ m, ip_cr, an_slater, Matrix.det_succ_row_zero, map_sum]
    --> ⊢ ∑ x, (ip (slater fun i => m i.succ)) (((-1) ^ ↑x * if m 0 = l x then 1 else 0) • slater fun j => l (x.succAbove j)) = ∑ j, (-1) ^ ↑j * Matrix.of (fun i j => if m i = l j then 1 else 0) 0 j * (….submatrix Fin.succ j.succAbove).det
    refine sum_congr rfl fun i _ => ?_
    --> i : Fin (n + 1);  x✝ : i ∈ univ
    --> ⊢ (ip (slater fun i => m i.succ)) (((-1) ^ ↑i * if m 0 = l i then 1 else 0) • slater fun j => l (i.succAbove j)) = (-1) ^ ↑i * Matrix.of … 0 i * (… Fin.succ i.succAbove).det
    rw [map_smul, ih]; /-> ⊢ … • (Matrix.of fun i_1 j => if m i_1.succ = l (i.succAbove j) then 1 else 0).det = … -/ rfl

/-- Moves an electron of either spin from `r` to `p`. -/
def ee (p r : V) : Fock →ₗ[ℝ] Fock := ∑ σ, cr (p, σ) ∘ₗ an (r, σ)
lemma ee_apply (p r v) : ee p r v = ∑ σ, cr (p, σ) (an (r, σ) v) := by simp only [ee, LinearMap.sum_apply, LinearMap.comp_apply]
lemma ip_ee (p r u v) : ip (ee p r u) v = ip u (ee r p v) := by
  simp only [ee_apply, map_sum, LinearMap.sum_apply, ip_cr, ip_cr']
def dens (Λ : Finset V) (ψ : Fock) (q : V) : Fock := ∑ p ∈ Λ, ee (p + q) p ψ
def occ (ψ : Fock) (p : V) : ℝ := ∑ σ, ip (an (p, σ) ψ) (an (p, σ) ψ)
lemma occ_eq (ψ p) : occ ψ p = ip ψ (ee p p ψ) := by simp only [occ, ee_apply, map_sum, ip_cr']
/-- A state of `N` electrons in the plane waves `Λ`. -/
structure State (N : ℝ) (Λ : Finset V) (ψ : Fock) : Prop where
  out : ∀ p ∉ Λ, ∀ σ, an (p, σ) ψ = 0
  num : ∑ p ∈ Λ, ee p p ψ = N • ψ
/-- The bound, in second quantisation. -/
def FockBound (N eps v0 E : ℝ) : Prop :=
  ∃ A : Finset V, ∀ Λ Q ψ, A ⊆ Λ → (∀ a ∈ Λ, ∀ b ∈ Λ, a - b ∈ Q ∧ a + b ∈ Q) → State N Λ ψ →
    E * ip ψ ψ ≤ eps * ∑ p ∈ Λ, nsq p * occ ψ p + ∑ q ∈ Q, v0 / nsq q * ((ip (dens Λ ψ q) (dens Λ ψ q) - N * ip ψ ψ) / 2)

variable {N : ℕ}
def plane (up : ℕ) (k : Fin N → V) : Fock := slater fun i => (k i, decide (i.val < up))
lemma ee_plane (up) (k : Fin N → V) (p r) :
    ee p r (plane up k) = ∑ i, if r = k i then plane up (k + Pi.single i (p - r)) else 0 := by
  simp only [ee_apply, plane, hop_slater]
  --> ⊢ (∑ x, ∑ i, if (r, x) = (k i, decide (↑i < up)) then slater (Function.update (fun i => (k i, decide (↑i < up))) i (p, x)) else 0) = ∑ i, if r = k i then slater fun i_1 => ((k + Pi.single i (p - r)) i_1, decide (↑i_1 < up)) else 0
  rw [sum_comm]
  --> ⊢ (∑ y, ∑ x, if (r, x) = (k y, decide (↑y < up)) then slater (Function.update (fun i => (k i, decide (↑i < up))) y (p, x)) else 0) = …
  refine sum_congr rfl fun i _ => ?_
  --> i : Fin N;  x✝ : i ∈ univ
  --> ⊢ (∑ x, if (r, x) = (k i, decide (↑i < up)) then slater (Function.update (fun i => (k i, decide (↑i < up))) i (p, x)) else 0) = …
  by_cases h : r = k i
  --> h : r = k i
  · simp only [h, Prod.mk.injEq, true_and, sum_ite_eq', mem_univ, if_true]
    --> ⊢ slater (Function.update (fun i => (k i, decide (↑i < up))) i (p, decide (↑i < up))) = slater fun i_1 => ((k + Pi.single i (p - k i)) i_1, decide (↑i_1 < up))
    congr 1; funext j
    --> j : Fin N
    --> ⊢ Function.update (fun i => (k i, decide (↑i < up))) i (p, decide (↑i < up)) j = ((k + Pi.single i (p - k i)) j, decide (↑j < up))
    by_cases e : j = i <;> simp [e]
  --> h : ¬r = k i
  · simp [h]
lemma anti_perm {up} {c : (Fin N → V) → ℝ} (ha : Anti up c) (π : Equiv.Perm (Fin N)) (h : ∀ i, (π i).val < up ↔ i.val < up) (k) :
    ((Equiv.Perm.sign π : ℤ) : ℝ) * c (k ∘ π) = c k := by
  induction hn : π.support.card using Nat.strong_induction_on generalizing π k with
  | _ n ih =>
    --> n : ℕ
    --> ih : ∀ m < n, ∀ (π : Equiv.Perm (Fin N)), (∀ (i : Fin N), ↑(π i) < up ↔ ↑i < up) → ∀ (k : Fin N → V), #π.support = m → ↑↑(Equiv.Perm.sign π) * c (k ∘ ⇑π) = c k
    --> hn : #π.support = n
    by_cases e : ∀ x, π x = x
    --> e : ∀ (x : Fin N), π x = x
    · obtain rfl : π = 1 := Equiv.ext e
      --> ⊢ ↑↑(Equiv.Perm.sign 1) * c (k ∘ ⇑1) = c k
      simp
    --> e : ¬∀ (x : Fin N), π x = x
    obtain ⟨x, hx⟩ := not_forall.1 e
    --> x : Fin N;  hx : ¬π x = x
    have := ih _ (hn ▸ Equiv.Perm.card_support_swap_mul hx) (Equiv.swap x (π x) * π) (fun i => by
      --> i : Fin N  ⊢ ↑((Equiv.swap x (π x) * π) i) < up ↔ ↑i < up
      have := h i; have := h x
      --> this✝ : ↑(π i) < up ↔ ↑i < up;  this : ↑(π x) < up ↔ ↑x < up
      simp only [Equiv.Perm.mul_apply, Equiv.swap_apply_def]; split_ifs <;> grind) (k ∘ Equiv.swap x (π x)) rfl
    --> this : ↑↑(Equiv.Perm.sign (Equiv.swap x (π x) * π)) * c ((k ∘ ⇑(Equiv.swap x (π x))) ∘ ⇑(Equiv.swap x (π x) * π)) = c (k ∘ ⇑(Equiv.swap x (π x)))
    rw [ha x (π x) (Ne.symm hx) (h x).symm, Equiv.Perm.sign_mul, Equiv.Perm.sign_swap (Ne.symm hx)] at this
    --> this : ↑↑(-1 * Equiv.Perm.sign π) * c ((k ∘ ⇑(Equiv.swap x (π x))) ∘ ⇑(Equiv.swap x (π x) * π)) = -c k
    simpa [Function.comp_def] using this
theorem finite_of_fock {eps v0 E} (up) (H : FockBound N eps v0 E) : FiniteBound N up eps v0 E := by
  obtain ⟨A, H⟩ := H
  --> A : Finset V
  --> H : ∀ (Λ Q : Finset V) (ψ : Fock), A ⊆ Λ → (∀ a ∈ Λ, ∀ b ∈ Λ, a - b ∈ Q ∧ a + b ∈ Q) → State (↑N) Λ ψ → E * (ip ψ) ψ ≤ eps * ∑ p ∈ Λ, nsq p * occ ψ p + ∑ q ∈ Q, v0 / nsq q * (((ip (dens Λ ψ q)) (dens Λ ψ q) - ↑N * (ip ψ) ψ) / 2)
  intro Λ0 c hc0 ha
  --> Λ0 : Finset V;  c : (Fin N → V) → ℝ;  hc0 : ∀ (k : Fin N → V) (i : Fin N), k i ∉ Λ0 → c k = 0
  --> ha : Anti up c  ⊢ Above eps v0 E c
  obtain ⟨Λ, hA, hc⟩ : ∃ Λ, A ⊆ Λ ∧ ∀ k i, k i ∉ Λ → c k = 0 := ⟨A ∪ Λ0, subset_union_left, fun k i h => hc0 k i (by grind)⟩
  obtain ⟨Q, hQ⟩ : ∃ Q : Finset V, ∀ a ∈ Λ, ∀ b ∈ Λ, a - b ∈ Q ∧ a + b ∈ Q :=
    ⟨image₂ (· - ·) Λ Λ ∪ image₂ (· + ·) Λ Λ, fun a ha b hb =>
      ⟨mem_union_left _ (mem_image₂_of_mem ha hb), mem_union_right _ (mem_image₂_of_mem ha hb)⟩⟩
  obtain ⟨B, hB⟩ : ∃ B : Finset (Fin N → V), ∀ k, k ∈ B ↔ ∀ i, k i ∈ Λ := ⟨Fintype.piFinset fun _ => Λ, by simp⟩
  have cB k (h : k ∉ B) : c k = 0 := by rw [hB, not_forall] at h; /-> h : ∃ x, k x ∉ Λ -/ exact hc k _ h.choose_spec
  obtain ⟨ψ, hψ⟩ : ∃ ψ, ψ = ∑ k ∈ B, c k • plane up k := ⟨_, rfl⟩
  obtain ⟨γ, γ0, key⟩ : ∃ γ : ℝ, 0 < γ ∧ ∀ l, ip ψ (plane up l) = γ * c l := by
    refine ⟨∑ π : Equiv.Perm (Fin N), if ∀ i, (π i).val < up ↔ i.val < up then 1 else 0,
      sum_pos' (fun _ _ => by positivity) ⟨1, by simp⟩, fun l => ?_⟩
    --> l : Fin N → V
    --> ⊢ (ip ψ) (plane up l) = (∑ π, if ∀ (i : Fin N), ↑(π i) < up ↔ ↑i < up then 1 else 0) * c l
    rw [ip_comm, hψ]
    --> ⊢ (ip (plane up l)) (∑ k ∈ B, c k • plane up k) = …
    simp only [map_sum, map_smul, plane, ip_slater, Matrix.det_apply', smul_eq_mul, mul_sum, sum_mul, Matrix.of_apply, prod_boole]
    --> ⊢ ∑ x ∈ B, ∑ i, c x * (↑↑(Equiv.Perm.sign i) * if ∀ i_1 ∈ univ, (l (i i_1), decide (↑(i i_1) < up)) = (x i_1, decide (↑i_1 < up)) then 1 else 0) = ∑ i, (if ∀ (i_1 : Fin N), ↑(i i_1) < up ↔ ↑i_1 < up then 1 else 0) * c l
    rw [sum_comm]
    --> ⊢ ∑ y, ∑ x ∈ B, c x * (↑↑(Equiv.Perm.sign y) * if ∀ i ∈ univ, (l (y i), decide (↑(y i) < up)) = (x i, decide (↑i < up)) then 1 else 0) = …
    refine sum_congr rfl fun π _ => ?_
    --> π : Equiv.Perm (Fin N);  x✝ : π ∈ univ
    --> ⊢ ∑ x ∈ B, c x * (↑↑(Equiv.Perm.sign π) * if ∀ i ∈ univ, (l (π i), decide (↑(π i) < up)) = (x i, decide (↑i < up)) then 1 else 0) = (if ∀ (i : Fin N), ↑(π i) < up ↔ ↑i < up then 1 else 0) * c l
    rw [sum_eq_single (l ∘ π)]
    --> ⊢ c (l ∘ ⇑π) * (↑↑(Equiv.Perm.sign π) * if ∀ i ∈ univ, (l (π i), decide (↑(π i) < up)) = ((l ∘ ⇑π) i, decide (↑i < up)) then 1 else 0) = …
    · by_cases h : ∀ i, (π i).val < up ↔ i.val < up
      --> h : ∀ (i : Fin N), ↑(π i) < up ↔ ↑i < up
      · rw [← anti_perm ha π h l]; /-> ⊢ … = … * (↑↑(Equiv.Perm.sign π) * c (l ∘ ⇑π)) -/ simp [h, mul_comm]
      --> h : ¬∀ (i : Fin N), ↑(π i) < up ↔ ↑i < up
      · simp [h]
    --> ⊢ ∀ b ∈ B, b ≠ l ∘ ⇑π → c b * (↑↑(Equiv.Perm.sign π) * if ∀ i ∈ univ, (l (π i), decide (↑(π i) < up)) = (b i, decide (↑i < up)) then 1 else 0) = 0
    · intro k _ hk
      --> k : Fin N → V;  a✝ : k ∈ B;  hk : k ≠ l ∘ ⇑π
      --> ⊢ c k * (↑↑(Equiv.Perm.sign π) * if ∀ i ∈ univ, (l (π i), decide (↑(π i) < up)) = (k i, decide (↑i < up)) then 1 else 0) = 0
      rw [if_neg fun h => hk (funext fun i => (congrArg Prod.fst (h i (mem_univ _))).symm)]; /-> ⊢ c k * (↑↑(Equiv.Perm.sign π) * 0) = 0 -/ simp
    --> ⊢ l ∘ ⇑π ∉ B → c (l ∘ ⇑π) * (↑↑(Equiv.Perm.sign π) * if ∀ i ∈ univ, (l (π i), decide (↑(π i) < up)) = ((l ∘ ⇑π) i, decide (↑i < up)) then 1 else 0) = 0
    · intro h; /-> h : l ∘ ⇑π ∉ B -/ simp [cB _ h]
  have move (w : V → ℝ) q : ∑ p ∈ Λ, w p • ee (p + q) p ψ = ∑ k ∈ B, ∑ i, (w (k i) * c k) • plane up (k + Pi.single i q) := by
    simp only [hψ, map_sum, map_smul, ee_plane, smul_sum]
    --> ⊢ (∑ x ∈ Λ, ∑ x_1 ∈ B, ∑ x_2, w x • c x_1 • if x = x_1 x_2 then plane up (x_1 + Pi.single x_2 (x + q - x)) else 0) = …
    rw [sum_comm]; refine sum_congr rfl fun k hk => ?_
    --> k : Fin N → V;  hk : k ∈ B
    --> ⊢ (∑ x ∈ Λ, ∑ x_1, w x • c k • if x = k x_1 then plane up (k + Pi.single x_1 (x + q - x)) else 0) = …
    rw [sum_comm]; refine sum_congr rfl fun i _ => ?_
    --> i : Fin N;  x✝ : i ∈ univ
    --> ⊢ (∑ x ∈ Λ, w x • c k • if x = k i then plane up (k + Pi.single i (x + q - x)) else 0) = …
    simp [(hB k).1 hk i, mul_smul]
  have st : State N Λ ψ := by
    constructor
    --> ⊢ ∀ p ∉ Λ, ∀ (σ : Bool), (an (p, σ)) ψ = 0
    · intro p hp σ
      --> p : V;  hp : p ∉ Λ;  σ : Bool
      rw [hψ, map_sum]; refine sum_eq_zero fun k hk => ?_
      --> k : Fin N → V;  hk : k ∈ B  ⊢ (an (p, σ)) (c k • plane up k) = 0
      rw [map_smul, plane, an_slater_zero, smul_zero]
      --> ⊢ ∀ (i : Fin N), (p, σ) ≠ (k i, decide (↑i < up))
      intro i h; /-> i : Fin N;  h : (p, σ) = (k i, decide (↑i < up))  ⊢ False -/ exact hp ((Prod.mk.inj h).1 ▸ (hB k).1 hk i)
    --> ⊢ ∑ p ∈ Λ, (ee p p) ψ = ↑N • ψ
    · have := move (fun _ => 1) 0
      --> this : ∑ p ∈ Λ, 1 • (ee (p + 0) p) ψ = ∑ k ∈ B, ∑ i, (1 * c k) • plane up (k + Pi.single i 0)
      simp only [one_smul, add_zero, one_mul, Pi.single_zero] at this
      --> this : ∑ x ∈ Λ, (ee x x) ψ = ∑ x ∈ B, ∑ x_1, c x • plane up x
      rw [this, sum_comm, ← hψ]; /-> ⊢ ∑ y, ψ = ↑N • ψ -/ simp [Nat.cast_smul_eq_nsmul]
  have ts d : ∑' k, c k * c (k + d) = ∑ k ∈ B, c k * c (k + d) := tsum_eq_sum fun k h => by simp [cB k h]
  have e0 : ip ψ ψ = γ * ∑' k, c k * c k := by
    rw [tsum_eq_sum (s := B) fun k h => by simp [cB k h]]
    --> ⊢ (ip ψ) ψ = γ * ∑ b ∈ B, c b * c b
    nth_rw 2 [hψ]; /-> ⊢ (ip ψ) (∑ k ∈ B, c k • plane up k) = γ * ∑ b ∈ B, c b * c b -/ simp only [map_sum, map_smul, key, mul_sum, smul_eq_mul, mul_left_comm]
  have e1 : ∑ p ∈ Λ, nsq p * occ ψ p = γ * ∑' k, kin k * (c k * c k) := by
    have := congrArg (ip ψ) (move nsq 0)
    --> this : (ip ψ) (∑ p ∈ Λ, nsq p • (ee (p + 0) p) ψ) = (ip ψ) (∑ k ∈ B, ∑ i, (nsq (k i) * c k) • plane up (k + Pi.single i 0))
    simp only [add_zero, Pi.single_zero, map_sum, map_smul, key, ← occ_eq, smul_eq_mul] at this
    --> this : ∑ x ∈ Λ, nsq x * occ ψ x = ∑ x ∈ B, ∑ x_1, nsq (x x_1) * c x * (γ * c x)
    rw [this, tsum_eq_sum (s := B) fun k h => by simp [cB k h]]
    --> ⊢ ∑ x ∈ B, ∑ x_1, nsq (x x_1) * c x * (γ * c x) = γ * ∑ b ∈ B, kin b * (c b * c b)
    simp only [kin, mul_sum, sum_mul]
    --> ⊢ ∑ x ∈ B, ∑ x_1, nsq (x x_1) * c x * (γ * c x) = ∑ x ∈ B, ∑ i, γ * (nsq (x i) * (c x * c x))
    exact sum_congr rfl fun k _ => sum_congr rfl fun i _ => by ring
  have e2 q : (ip (dens Λ ψ q) (dens Λ ψ q) - N * ip ψ ψ) / 2 = γ * pot c q := by
    have a l : ip (dens Λ ψ q) (plane up l) = ∑ j, γ * c (l - Pi.single j q) := by
      simp only [dens, map_sum, LinearMap.sum_apply, ip_ee, ee_plane, apply_ite (ip ψ), key, map_zero, ← eq_sub_iff_add_eq]
      --> ⊢ (∑ x ∈ Λ, ∑ x_1, if x = l x_1 - q then γ * c (l + Pi.single x_1 (x - (x + q))) else 0) = ∑ j, γ * c (l - Pi.single j q)
      rw [sum_comm]; refine sum_congr rfl fun j _ => ?_
      --> j : Fin N;  x✝ : j ∈ univ
      --> ⊢ (∑ x ∈ Λ, if x = l j - q then γ * c (l + Pi.single j (x - (x + q))) else 0) = γ * c (l - Pi.single j q)
      rw [sum_ite_eq']; split_ifs with h
      --> h : l j - q ∈ Λ  ⊢ γ * c (l + Pi.single j (l j - q - (l j - q + q))) = γ * c (l - Pi.single j q)
      · simp [Pi.single_neg, sub_eq_add_neg]
      --> h : l j - q ∉ Λ  ⊢ 0 = γ * c (l - Pi.single j q)
      · rw [hc _ j (by simpa using h), mul_zero]
    have b : ip (dens Λ ψ q) (dens Λ ψ q) = γ * ∑ i, ∑ j, ∑' k, c k * c (k + hop i j q) := by
      have := move (fun _ => 1) q
      --> this : ∑ p ∈ Λ, 1 • (ee (p + q) p) ψ = ∑ k ∈ B, ∑ i, (1 * c k) • plane up (k + Pi.single i q)
      simp only [one_smul, one_mul] at this
      --> this : ∑ x ∈ Λ, (ee (x + q) x) ψ = ∑ x ∈ B, ∑ x_1, c x • plane up (x + Pi.single x_1 q)
      nth_rw 2 [dens]
      --> ⊢ (ip (dens Λ ψ q)) (∑ p ∈ Λ, (ee (p + q) p) ψ) = γ * ∑ i, ∑ j, ∑' (k : Fin N → V), c k * c (k + hop i j q)
      simp only [this, map_sum, map_smul, a, ts, smul_eq_mul, mul_sum, hop, add_sub_assoc, mul_left_comm]
      --> ⊢ ∑ x ∈ B, ∑ x_1, ∑ x_2, γ * (c x * c (x + (Pi.single x_1 q - Pi.single x_2 q))) = ∑ x, ∑ x_1, ∑ i ∈ B, γ * (c i * c (i + (Pi.single x q - Pi.single x_1 q)))
      rw [sum_comm]; /-> ⊢ ∑ y, ∑ x ∈ B, ∑ x_1, γ * (c x * c (x + (Pi.single y q - Pi.single x_1 q))) = … -/ exact sum_congr rfl fun i _ => sum_comm
    have sy (i j : Fin N) : ∑' k, c k * c (k + hop i j q) = ∑' k, c k * c (k + hop j i q) := by
      rw [← (Equiv.addRight (hop j i q)).tsum_eq]
      --> ⊢ ∑' (c_1 : Fin N → V), c ((Equiv.addRight (hop j i q)) c_1) * c ((Equiv.addRight (hop j i q)) c_1 + hop i j q) = …
      refine tsum_congr fun k => ?_
      --> k : Fin N → V
      --> ⊢ c ((Equiv.addRight (hop j i q)) k) * c ((Equiv.addRight (hop j i q)) k + hop i j q) = c k * c (k + hop j i q)
      rw [mul_comm]; /-> ⊢ c ((Equiv.addRight (hop j i q)) k + hop i j q) * c ((Equiv.addRight (hop j i q)) k) = c k * c (k + hop j i q) -/ simp [hop, add_assoc]
    have tri (f : Fin N → Fin N → ℝ) (h : ∀ i j, f i j = f j i) : ∑ i, ∑ j, f i j = ∑ i, f i i + 2 * ∑ i, ∑ j ∈ Iio i, f i j := by
      have e i j : f i j = (if i = j then f i j else 0) + ((if j ∈ Iio i then f i j else 0) + if i ∈ Iio j then f j i else 0) := by
        have := h i j; simp only [mem_Iio]; /-> this : f i j = f j i  ⊢ f i j = (if i = j then f i j else 0) + ((if j < i then f i j else 0) + if i < j then f j i else 0) -/ split_ifs <;> first | omega | linarith
      rw [sum_congr rfl fun i _ => sum_congr rfl fun j _ => e i j]
      --> ⊢ ∑ i, ∑ j, ((if i = j then f i j else 0) + ((if j ∈ Iio i then f i j else 0) + if i ∈ Iio j then f j i else 0)) = …
      simp only [sum_add_distrib]
      --> ⊢ (∑ x, ∑ x_1, if x = x_1 then f x x_1 else 0) + ((∑ x, ∑ x_1, if x_1 ∈ Iio x then f x x_1 else 0) + ∑ x, ∑ x_1, if x ∈ Iio x_1 then f x_1 x else 0) = …
      rw [sum_comm (f := fun i j => if i ∈ Iio j then f j i else 0)]
      --> ⊢ … + (… + ∑ y, ∑ x, if x ∈ Iio y then f y x else 0) = …
      simp only [sum_ite_eq, mem_univ, if_true, sum_ite_mem, univ_inter, two_mul]
    rw [b, tri _ sy, e0, pot]; simp [hop]; /-> ⊢ (γ * (↑N * ∑' (k : Fin N → V), c k * c k + 2 * ∑ i, ∑ j < i, ∑' (k : Fin N → V), c k * c (k + (Pi.single i q - Pi.single j q))) - ↑N * (γ * ∑' (k : Fin N → V), c k * c k)) / 2 = γ * ∑ i, ∑ j < i, ∑' (k : Fin N → V), c k * c (k + (Pi.single i q - Pi.single j q)) -/ ring
  have e3 : ∑' m, v0 / nsq m * pot c m = ∑ m ∈ Q, v0 / nsq m * pot c m := by
    refine tsum_eq_sum fun m hm => mul_eq_zero_of_right _ (sum_eq_zero fun i _ => sum_eq_zero fun j hj => ?_)
    --> m : V;  hm : m ∉ Q;  i : Fin N;  x✝ : i ∈ univ;  j : Fin N;  hj : j ∈ Iio i
    --> ⊢ ∑' (k : Fin N → V), c k * c (k + hop i j m) = 0
    rw [ts]; refine sum_eq_zero fun k hk => mul_eq_zero_of_right _ (hc _ i fun h => hm ?_)
    --> k : Fin N → V;  hk : k ∈ B;  h : (k + hop i j m) i ∈ Λ  ⊢ m ∈ Q
    simpa [hop, (mem_Iio.1 hj).ne'] using (hQ _ h _ ((hB k).1 hk i)).1
  have := H Λ Q ψ hA hQ st
  --> this : E * (ip ψ) ψ ≤ eps * ∑ p ∈ Λ, nsq p * occ ψ p + ∑ q ∈ Q, v0 / nsq q * (((ip (dens Λ ψ q)) (dens Λ ψ q) - ↑N * (ip ψ) ψ) / 2)
  simp only [e2] at this
  --> this : E * (ip ψ) ψ ≤ eps * ∑ p ∈ Λ, nsq p * occ ψ p + ∑ x ∈ Q, v0 / nsq x * (γ * pot c x)
  simp only [e0, e1, mul_left_comm _ γ, ← mul_sum, ← mul_add] at this
  --> this : γ * (E * ∑' (k : Fin N → V), c k * c k) ≤ γ * (eps * ∑' (k : Fin N → V), kin k * (c k * c k) + ∑ i ∈ Q, v0 / nsq i * pot c i)
  rw [Above, e3]; /-> ⊢ E * ∑' (k : Fin N → V), c k * c k ≤ eps * ∑' (k : Fin N → V), kin k * (c k * c k) + ∑ m ∈ Q, v0 / nsq m * pot c m -/ exact le_of_mul_le_mul_left this γ0

end Gas
end

/-! # Spin-summed moments, and the sums of squares inside the basis -/
noncomputable section
namespace Gas
open Finset

def dl (p q : V) : ℝ := if p = q then 1 else 0
lemma dl_comm (p q) : dl p q = dl q p := by simp only [dl, eq_comm]
lemma dl_nonneg (p q) : 0 ≤ dl p q := by unfold dl; /-> ⊢ 0 ≤ if p = q then 1 else 0 -/ positivity
lemma an_cr' (p q σ τ v) : an (p, σ) (cr (q, τ) v) = (if σ = τ then dl p q else 0) • v - cr (q, τ) (an (p, σ) v) := by
  rw [an_cr]; /-> ⊢ (if (p, σ) = (q, τ) then v else 0) - (cr (q, τ)) ((an (p, σ)) v) = … -/ by_cases a : p = q <;> by_cases b : σ = τ <;> simp [dl, a, b]
variable (ψ : Fock)
def g1 (p r : V) : ℝ := ∑ σ, ip (an (p, σ) ψ) (an (r, σ) ψ)
def g2 (p q r s : V) : ℝ := ∑ σ, ∑ τ, ip (an (q, τ) (an (p, σ) ψ)) (an (s, τ) (an (r, σ) ψ))
def g3 (p q r s t u : V) : ℝ := ∑ σ, ∑ τ, ∑ ρ, ip (an (r, ρ) (an (q, τ) (an (p, σ) ψ))) (an (u, ρ) (an (t, τ) (an (s, σ) ψ)))
lemma g1_self (p) : g1 ψ p p = occ ψ p := rfl
lemma occ_nonneg (p) : 0 ≤ occ ψ p := sum_nonneg fun _ _ => ip_nonneg _
lemma g2_nonneg (p q) : 0 ≤ g2 ψ p q p q := sum_nonneg fun _ _ => sum_nonneg fun _ _ => ip_nonneg _
lemma g2_symm (p q r s) : g2 ψ p q r s = g2 ψ r s p q := sum_congr rfl fun _ _ => sum_congr rfl fun _ _ => ip_comm _ _
lemma g2_swap (p q r s) : g2 ψ p q r s = g2 ψ q p s r := by
  rw [g2, sum_comm]; refine sum_congr rfl fun σ _ => sum_congr rfl fun τ _ => ?_
  --> σ : Bool;  x✝¹ : σ ∈ univ;  τ : Bool;  x✝ : τ ∈ univ
  --> ⊢ (ip ((an (q, σ)) ((an (p, τ)) ψ))) ((an (s, σ)) ((an (r, τ)) ψ)) = (ip ((an (p, τ)) ((an (q, σ)) ψ))) ((an (r, τ)) ((an (s, σ)) ψ))
  rw [an_an (q, σ), an_an (s, σ)]; /-> ⊢ (ip (-(an (p, τ)) ((an (q, σ)) ψ))) (-(an (r, τ)) ((an (s, σ)) ψ)) = … -/ simp
lemma g2_le (p q r s) (x y : ℝ) : 2 * x * y * g2 ψ p q r s ≤ x ^ 2 * g2 ψ p q p q + y ^ 2 * g2 ψ r s r s := by
  simp only [g2, mul_sum, ← sum_add_distrib]
  --> ⊢ ∑ x_1, ∑ i, 2 * x * y * (ip ((an (q, i)) ((an (p, x_1)) ψ))) ((an (s, i)) ((an (r, x_1)) ψ)) ≤ ∑ x_1, ∑ x_2, (x ^ 2 * (ip ((an (q, x_2)) ((an (p, x_1)) ψ))) ((an (q, x_2)) ((an (p, x_1)) ψ)) + y ^ 2 * (ip ((an (s, x_2)) ((an (r, x_1)) ψ))) ((an (s, x_2)) ((an (r, x_1)) ψ)))
  refine sum_le_sum fun σ _ => sum_le_sum fun τ _ => ?_
  --> σ : Bool;  x✝¹ : σ ∈ univ;  τ : Bool;  x✝ : τ ∈ univ
  --> ⊢ 2 * x * y * (ip ((an (q, τ)) ((an (p, σ)) ψ))) ((an (s, τ)) ((an (r, σ)) ψ)) ≤ x ^ 2 * (ip ((an (q, τ)) ((an (p, σ)) ψ))) ((an (q, τ)) ((an (p, σ)) ψ)) + y ^ 2 * (ip ((an (s, τ)) ((an (r, σ)) ψ))) ((an (s, τ)) ((an (r, σ)) ψ))
  generalize an (q, τ) (an (p, σ) ψ) = u; generalize an (s, τ) (an (r, σ) ψ) = v
  --> u v : Fock  ⊢ 2 * x * y * (ip u) v ≤ x ^ 2 * (ip u) u + y ^ 2 * (ip v) v
  have := ip_nonneg (x • u - y • v)
  --> this : 0 ≤ (ip (x • u - y • v)) (x • u - y • v)
  simp only [map_sub, map_smul, LinearMap.sub_apply, LinearMap.smul_apply, smul_eq_mul, ip_comm v u] at this
  --> this : 0 ≤ x * (x * (ip u) u - y * (ip u) v) - y * (x * (ip u) v - y * (ip v) v)
  linarith
def rem (b p q : V) (σ : Bool) : Fock := ee b p (an (q, σ) ψ)
def put (b p q : V) (σ : Bool) : Fock := cr (q, σ) (ee p b ψ)
lemma sw (p q : V) (σ τ v) : an (p, σ) (an (q, τ) v) = -an (q, τ) (an (p, σ) v) := an_an _ _ _
macro "wick" : tactic => `(tactic| simp only [rem, put, g1, g2, g3, ee_apply, Fintype.sum_bool, ip_cr, ip_cr', an_cr', map_add, map_sub,
  map_smul, map_neg, map_zero, LinearMap.add_apply, LinearMap.sub_apply, LinearMap.smul_apply, LinearMap.neg_apply, smul_eq_mul, if_true, if_false,
  Bool.true_eq_false, Bool.false_eq_true, zero_smul, zero_sub])
lemma ee_ee (b p c r) : ip (ee b p ψ) (ee c r ψ) = dl b c * g1 ψ p r + g2 ψ p c b r := by
  wick; simp only [sw b r, map_neg, dl_comm c b]; ring
lemma rem_rem (b p q c r s) : ∑ σ, ip (rem ψ b p q σ) (rem ψ c r s σ) = dl b c * g2 ψ p q r s + g3 ψ q p c s b r := by
  rw [g2_swap]; wick; simp only [sw b r, map_neg, dl_comm c b]; ring
lemma an_rem (k b p q) : ∑ σ, ip (an (k, σ) ψ) (rem ψ b p q σ) = g2 ψ k b q p := by wick
lemma put_put (b p q c r s) : ∑ σ, ip (put ψ c r s σ) (put ψ b p q σ) =
    2 * (dl p r * dl q s * g1 ψ c b) - dl p s * dl q r * g1 ψ c b + 2 * (dl q s * g2 ψ c p r b) - dl p r * g2 ψ c q b s
      - dl p s * g2 ψ c q r b - dl q r * g2 ψ c p s b - g3 ψ q p c s b r := by
  wick
  simp only [sw b r, sw s r, sw s b, sw q p, sw q c, sw p c, map_neg, LinearMap.neg_apply, dl_comm r p, dl_comm s q, dl_comm s p, dl_comm r q]; ring
lemma cr_put (k b p q) : ∑ σ, ip (put ψ b p q σ) (cr (k, σ) ψ) = 2 * (dl q k * g1 ψ b p) - dl p k * g1 ψ b q - g2 ψ k b q p := by
  rw [g2_swap]; wick; simp only [sw p q, map_neg, dl_comm k]; ring
lemma cr_cr (k l) : ∑ σ, ip (cr (k, σ) ψ) (cr (l, σ) ψ) = 2 * dl k l * ip ψ ψ - g1 ψ l k := by rw [dl_comm]; wick; /-> ⊢ dl l k * (ip ψ) ψ - (ip ((an (l, true)) ψ)) ((an (k, true)) ψ) + (dl l k * (ip ψ) ψ - (ip ((an (l, false)) ψ)) ((an (k, false)) ψ)) = 2 * dl l k * (ip ψ) ψ - ((ip ((an (l, true)) ψ)) ((an (k, true)) ψ) + (ip ((an (l, false)) ψ)) ((an (k, false)) ψ)) -/ ring

/-- A Gram matrix stays positive when the entries between different momenta are dropped. -/
lemma graded {ι κ : Type} [Fintype ι] [Fintype κ] (m : ι → V) (n : κ → V) (u : ι → Fock) (v : κ → Fock) (x : ι → ℝ) (y : κ → ℝ) :
    0 ≤ ∑ i : ι × ι, dl (m i.1) (m i.2) * (x i.1 * x i.2) * ip (u i.1) (u i.2) + 2 * ∑ i : ι × κ, dl (m i.1) (n i.2) * (x i.1 * y i.2) * ip (u i.1) (v i.2)
      + ∑ i : κ × κ, dl (n i.1) (n i.2) * (y i.1 * y i.2) * ip (v i.1) (v i.2) := by
  have key {ι κ : Type} [Fintype ι] [Fintype κ] (T : Finset V) (m : ι → V) (n : κ → V) (u : ι → Fock) (v : κ → Fock) (x : ι → ℝ) (y : κ → ℝ) (h : ∀ i, m i ∈ T) :
      ∑ i : ι × κ, dl (m i.1) (n i.2) * (x i.1 * y i.2) * ip (u i.1) (v i.2) =
        ∑ K ∈ T, ip (∑ i, (dl (m i) K * x i) • u i) (∑ j, (dl (n j) K * y j) • v j) := by
    simp only [map_sum, LinearMap.sum_apply, Fintype.sum_prod_type_right]
    --> ⊢ ∑ x_1, ∑ x_2, dl (m x_2) (n x_1) * (x x_2 * y x_1) * (ip (u x_2)) (v x_1) = ∑ x_1 ∈ T, ∑ x_2, ∑ d, (ip ((dl (m d) x_1 * x d) • u d)) ((dl (n x_2) x_1 * y x_2) • v x_2)
    rw [sum_comm (s := T)]; refine sum_congr rfl fun j _ => ?_
    --> j : κ;  x✝ : j ∈ univ
    --> ⊢ ∑ x_1, dl (m x_1) (n j) * (x x_1 * y j) * (ip (u x_1)) (v j) = ∑ x_1 ∈ T, ∑ d, (ip ((dl (m d) x_1 * x d) • u d)) ((dl (n j) x_1 * y j) • v j)
    rw [sum_comm]; refine sum_congr rfl fun i _ => ?_
    --> i : ι;  x✝ : i ∈ univ
    --> ⊢ dl (m i) (n j) * (x i * y j) * (ip (u i)) (v j) = ∑ x_1 ∈ T, (ip ((dl (m i) x_1 * x i) • u i)) ((dl (n j) x_1 * y j) • v j)
    rw [sum_eq_single_of_mem (m i) (h i) fun K _ e => by simp [dl, e.symm], dl_comm (n j), show dl (m i) (m i) = 1 from if_pos rfl]
    --> ⊢ dl (m i) (n j) * (x i * y j) * (ip (u i)) (v j) = (ip ((1 * x i) • u i)) ((dl (m i) (n j) * y j) • v j)
    simp only [map_smul, LinearMap.smul_apply, smul_eq_mul]; /-> ⊢ dl (m i) (n j) * (x i * y j) * (ip (u i)) (v j) = dl (m i) (n j) * y j * (1 * x i * (ip (u i)) (v j)) -/ ring
  let T := univ.image m ∪ univ.image n
  rw [key T m m u u x x (by simp [T]), key T m n u v x y (by simp [T]), key T n n v v y y (by simp [T]), mul_sum, ← sum_add_distrib, ← sum_add_distrib]
  --> ⊢ 0 ≤ ∑ x_1 ∈ T, ((ip (∑ i, (dl (m i) x_1 * x i) • u i)) (∑ j, (dl (m j) x_1 * x j) • u j) + 2 * (ip (∑ i, (dl (m i) x_1 * x i) • u i)) (∑ j, (dl (n j) x_1 * y j) • v j) + (ip (∑ i, (dl (n i) x_1 * y i) • v i)) (∑ j, (dl (n j) x_1 * y j) • v j))
  refine sum_nonneg fun K _ => ?_
  --> K : V;  x✝ : K ∈ T
  --> ⊢ 0 ≤ (ip (∑ i, (dl (m i) K * x i) • u i)) (∑ j, (dl (m j) K * x j) • u j) + 2 * (ip (∑ i, (dl (m i) K * x i) • u i)) (∑ j, (dl (n j) K * y j) • v j) + (ip (∑ i, (dl (n i) K * y i) • v i)) (∑ j, (dl (n j) K * y j) • v j)
  generalize ∑ i, (dl (m i) K * x i) • u i = a; generalize ∑ j, (dl (n j) K * y j) • v j = b
  --> a b : Fock  ⊢ 0 ≤ (ip a) a + 2 * (ip a) b + (ip b) b
  have := ip_nonneg (a + b)
  --> this : 0 ≤ (ip (a + b)) (a + b)
  simp only [map_add, LinearMap.add_apply, ip_comm b a] at this
  --> this : 0 ≤ (ip a) a + (ip a) b + ((ip a) b + (ip b) b)
  linarith
lemma graded' {ι κ : Type} [Fintype ι] [Fintype κ] (m : ι → V) (n : κ → V) (u : ι → Bool → Fock) (v : κ → Bool → Fock) (x : ι → ℝ) (y : κ → ℝ) :
    0 ≤ ∑ i : ι × ι, dl (m i.1) (m i.2) * (x i.1 * x i.2) * ∑ σ, ip (u i.1 σ) (u i.2 σ)
      + 2 * ∑ i : ι × κ, dl (m i.1) (n i.2) * (x i.1 * y i.2) * ∑ σ, ip (u i.1 σ) (v i.2 σ)
      + ∑ i : κ × κ, dl (n i.1) (n i.2) * (y i.1 * y i.2) * ∑ σ, ip (v i.1 σ) (v i.2 σ) := by
  simp only [Fintype.sum_bool, mul_add, sum_add_distrib]
  linarith [graded m n (u · true) (v · true) x y, graded m n (u · false) (v · false) x y]

variable (P : Finset V)
/-- The expectation of a two-body operator that conserves momentum. -/
def quad (W : V → V → V → V → ℝ) : ℝ := ∑ p ∈ P, ∑ q ∈ P, ∑ r ∈ P, ∑ s ∈ P, dl (p + q) (r + s) * W p q r s * g2 ψ p q r s
lemma quad4 (W : V → V → V → V → ℝ) : quad ψ P W =
    ∑ i : P × P × P × P, dl (i.1 + i.2.1) (i.2.2.1 + i.2.2.2) * W i.1 i.2.1 i.2.2.1 i.2.2.2 * g2 ψ i.1 i.2.1 i.2.2.1 i.2.2.2 := by
  simp only [quad, Fintype.sum_prod_type, ← sum_coe_sort P]
lemma quad5 (W : V → V → V → V → V → ℝ) : quad ψ P (fun p q r s => ∑ x ∈ P, W p q r s x) = ∑ i : (P × P × P × P) × P,
    dl (i.1.1 + i.1.2.1) (i.1.2.2.1 + i.1.2.2.2) * W i.1.1 i.1.2.1 i.1.2.2.1 i.1.2.2.2 i.2 * g2 ψ i.1.1 i.1.2.1 i.1.2.2.1 i.1.2.2.2 := by
  simp only [quad, Fintype.sum_prod_type, ← sum_coe_sort P, mul_sum, sum_mul]
lemma dl_self (p) : dl p p = 1 := if_pos rfl
lemma dl_congr {a b c d : V} (h : a - b = c - d ∨ a - b = d - c) : dl a b = dl c d := by
  refine if_congr ?_ rfl rfl
  --> ⊢ a = b ↔ c = d
  rcases h with h | h <;> rw [← sub_eq_zero, h, sub_eq_zero]
  --> h : a - b = d - c  ⊢ d = c ↔ c = d
  exact eq_comm
abbrev Tri := P × P × P
def mom {P : Finset V} (x : Tri P) : V := x.2.1 + x.2.2 - x.1
def six (θ : V → V → V → ℝ) (f : V → V → V → V → V → V → ℝ) : ℝ :=
  ∑ i : Tri P × Tri P, dl (mom i.1) (mom i.2) * (θ i.1.1 i.1.2.1 i.1.2.2 * θ i.2.1 i.2.2.1 i.2.2.2) * f i.1.1 i.1.2.1 i.1.2.2 i.2.1 i.2.2.1 i.2.2.2
def four (α : V → ℝ) (θ : V → V → V → ℝ) (f : V → V → V → V → ℝ) : ℝ :=
  ∑ i : P × Tri P, dl i.1 (mom i.2) * (α i.1 * θ i.2.1 i.2.2.1 i.2.2.2) * f i.1 i.2.1 i.2.2.1 i.2.2.2
lemma quad_add (f g : V → V → V → V → ℝ) : quad ψ P (fun p q r s => f p q r s + g p q r s) = quad ψ P f + quad ψ P g := by
  simp only [quad, mul_add, add_mul, sum_add_distrib]
lemma quad_sub (f g : V → V → V → V → ℝ) : quad ψ P (fun p q r s => f p q r s - g p q r s) = quad ψ P f - quad ψ P g := by
  simp only [quad, mul_sub, sub_mul, sum_sub_distrib]
lemma quad_two (f : V → V → V → V → ℝ) : quad ψ P (fun p q r s => 2 * f p q r s) = 2 * quad ψ P f := by
  simp only [quad4, mul_sum]; /-> ⊢ ∑ i, dl (↑i.1 + ↑i.2.1) (↑i.2.2.1 + ↑i.2.2.2) * (2 * f ↑i.1 ↑i.2.1 ↑i.2.2.1 ↑i.2.2.2) * g2 ψ ↑i.1 ↑i.2.1 ↑i.2.2.1 ↑i.2.2.2 = ∑ i, 2 * (dl (↑i.1 + ↑i.2.1) (↑i.2.2.1 + ↑i.2.2.2) * f ↑i.1 ↑i.2.1 ↑i.2.2.1 ↑i.2.2.2 * g2 ψ ↑i.1 ↑i.2.1 ↑i.2.2.1 ↑i.2.2.2) -/ exact sum_congr rfl fun _ _ => by ring
lemma six_add (θ) (f g : V → V → V → V → V → V → ℝ) : six P θ (fun b p q c r s => f b p q c r s + g b p q c r s) = six P θ f + six P θ g := by
  simp only [six, mul_add, sum_add_distrib]
lemma six_sub (θ) (f g : V → V → V → V → V → V → ℝ) : six P θ (fun b p q c r s => f b p q c r s - g b p q c r s) = six P θ f - six P θ g := by
  simp only [six, mul_sub, sum_sub_distrib]
lemma six_two (θ) (f : V → V → V → V → V → V → ℝ) : six P θ (fun b p q c r s => 2 * f b p q c r s) = 2 * six P θ f := by
  simp only [six, mul_sum]; /-> ⊢ ∑ x, dl (mom x.1) (mom x.2) * (θ ↑x.1.1 ↑x.1.2.1 ↑x.1.2.2 * θ ↑x.2.1 ↑x.2.2.1 ↑x.2.2.2) * (2 * f ↑x.1.1 ↑x.1.2.1 ↑x.1.2.2 ↑x.2.1 ↑x.2.2.1 ↑x.2.2.2) = ∑ i, 2 * (dl (mom i.1) (mom i.2) * (θ ↑i.1.1 ↑i.1.2.1 ↑i.1.2.2 * θ ↑i.2.1 ↑i.2.2.1 ↑i.2.2.2) * f ↑i.1.1 ↑i.1.2.1 ↑i.1.2.2 ↑i.2.1 ↑i.2.2.1 ↑i.2.2.2) -/ exact sum_congr rfl fun _ _ => by ring
lemma four_sub (α θ) (f g : V → V → V → V → ℝ) : four P α θ (fun p q r s => f p q r s - g p q r s) = four P α θ f - four P α θ g := by
  simp only [four, mul_sub, sum_sub_distrib]
lemma four_two (α θ) (f : V → V → V → V → ℝ) : four P α θ (fun p q r s => 2 * f p q r s) = 2 * four P α θ f := by
  simp only [four, mul_sum]; /-> ⊢ ∑ x, dl (↑x.1) (mom x.2) * (α ↑x.1 * θ ↑x.2.1 ↑x.2.2.1 ↑x.2.2.2) * (2 * f ↑x.1 ↑x.2.1 ↑x.2.2.1 ↑x.2.2.2) = ∑ i, 2 * (dl (↑i.1) (mom i.2) * (α ↑i.1 * θ ↑i.2.1 ↑i.2.2.1 ↑i.2.2.2) * f ↑i.1 ↑i.2.1 ↑i.2.2.1 ↑i.2.2.2) -/ exact sum_congr rfl fun _ _ => by ring
def W2 (α β : V → ℝ) (θ : V → V → V → ℝ) (p q r s : V) : ℝ :=
  2 * (α p * θ q s r) - 2 * (β p * θ q s r) + ∑ x ∈ P, θ x p q * θ x r s + 2 * ∑ x ∈ P, θ s q x * θ p r x
    - ∑ x ∈ P, θ r x q * θ p x s - ∑ x ∈ P, θ s x q * θ p r x - ∑ x ∈ P, θ s q x * θ p x r
def W1 (α β : V → ℝ) (θ : V → V → V → ℝ) (b : V) : ℝ :=
  α b * α b - β b * β b + ∑ p ∈ P, (4 * (β p * θ b b p) - 2 * (β p * θ b p b) + 2 * ∑ q ∈ P, θ b p q * θ b p q - ∑ q ∈ P, θ b p q * θ b q p)
macro "contract" e:term : tactic => `(tactic| (
  rw [quad5]; symm
  refine Fintype.sum_of_injective $e ?_ _ _ ?_ ?_
  · rintro ⟨⟨p, q, r, s⟩, x⟩ ⟨⟨p', q', r', s'⟩, x'⟩; simp only [Prod.mk.injEq]; tauto
  · rintro ⟨⟨b, p, q⟩, c, r, s⟩ h
    refine mul_eq_zero_of_right _ (mul_eq_zero_of_left (if_neg fun e => h ?_) _)
    have := Subtype.ext e
    simp only [Set.mem_range, Prod.exists, Prod.mk.injEq] at this ⊢
    subst this; exact ⟨_, _, _, _, _, ⟨rfl, rfl, rfl⟩, rfl, rfl, rfl⟩
  · rintro ⟨⟨p, q, r, s⟩, x⟩
    simp only [dl_self, one_mul, mom]; congr 2
    apply dl_congr; first | (left; abel1) | (right; abel1)))
/-- The T2 inequality: the three-body parts of the two squares cancel. -/
theorem t2 (α β : V → ℝ) (θ : V → V → V → ℝ) :
    0 ≤ 2 * (∑ b ∈ P, β b * β b) * ip ψ ψ + ∑ b ∈ P, W1 P α β θ b * occ ψ b + quad ψ P (W2 P α β θ) := by
  have E := graded' (fun k : P => k.1) (mom (P := P)) (fun k σ => an (k, σ) ψ) (fun x => rem ψ x.1 x.2.1 x.2.2) (α ·) fun x => θ x.1 x.2.1 x.2.2
  --> E : 0 ≤ ∑ i, dl ↑i.1 ↑i.2 * (α ↑i.1 * α ↑i.2) * ∑ σ, (ip ((an (↑i.1, σ)) ψ)) ((an (↑i.2, σ)) ψ) + 2 * ∑ i, dl (↑i.1) (mom i.2) * (α ↑i.1 * θ ↑i.2.1 ↑i.2.2.1 ↑i.2.2.2) * ∑ σ, (ip ((an (↑i.1, σ)) ψ)) (rem ψ (↑i.2.1) (↑i.2.2.1) (↑i.2.2.2) σ) + ∑ i, dl (mom i.1) (mom i.2) * (θ ↑i.1.1 ↑i.1.2.1 ↑i.1.2.2 * θ ↑i.2.1 ↑i.2.2.1 ↑i.2.2.2) * ∑ σ, (ip (rem ψ (↑i.1.1) (↑i.1.2.1) (↑i.1.2.2) σ)) (rem ψ (↑i.2.1) (↑i.2.2.1) (↑i.2.2.2) σ)
  have F := graded' (fun k : P => k.1) (mom (P := P)) (fun k σ => cr (k, σ) ψ) (fun x => put ψ x.1 x.2.1 x.2.2) (β ·) fun x => θ x.1 x.2.1 x.2.2
  --> F : 0 ≤ ∑ i, dl ↑i.1 ↑i.2 * (β ↑i.1 * β ↑i.2) * ∑ σ, (ip ((cr (↑i.1, σ)) ψ)) ((cr (↑i.2, σ)) ψ) + 2 * ∑ i, dl (↑i.1) (mom i.2) * (β ↑i.1 * θ ↑i.2.1 ↑i.2.2.1 ↑i.2.2.2) * ∑ σ, (ip ((cr (↑i.1, σ)) ψ)) (put ψ (↑i.2.1) (↑i.2.2.1) (↑i.2.2.2) σ) + ∑ i, dl (mom i.1) (mom i.2) * (θ ↑i.1.1 ↑i.1.2.1 ↑i.1.2.2 * θ ↑i.2.1 ↑i.2.2.1 ↑i.2.2.2) * ∑ σ, (ip (put ψ (↑i.1.1) (↑i.1.2.1) (↑i.1.2.2) σ)) (put ψ (↑i.2.1) (↑i.2.2.1) (↑i.2.2.2) σ)
  have pp b p q c r s := (sum_congr rfl fun σ _ => ip_comm _ _).trans (put_put ψ b p q c r s)
  --> pp : ∀ (b p q c r s : V), ∑ σ, (ip (put ψ b p q σ)) (put ψ c r s σ) = 2 * (dl p r * dl q s * g1 ψ c b) - dl p s * dl q r * g1 ψ c b + 2 * (dl q s * g2 ψ c p r b) - dl p r * g2 ψ c q b s - dl p s * g2 ψ c q r b - dl q r * g2 ψ c p s b - g3 ψ q p c s b r
  have cp k b p q := (sum_congr rfl fun σ _ => ip_comm _ _).trans (cr_put ψ k b p q)
  --> cp : ∀ (k b p q : V), ∑ σ, (ip ((cr (k, σ)) ψ)) (put ψ b p q σ) = 2 * (dl q k * g1 ψ b p) - dl p k * g1 ψ b q - g2 ψ k b q p
  simp only [rem_rem, an_rem, ← g1.eq_1] at E
  --> E : 0 ≤ ∑ x, dl ↑x.1 ↑x.2 * (α ↑x.1 * α ↑x.2) * g1 ψ ↑x.1 ↑x.2 + 2 * ∑ x, dl (↑x.1) (mom x.2) * (α ↑x.1 * θ ↑x.2.1 ↑x.2.2.1 ↑x.2.2.2) * g2 ψ ↑x.1 ↑x.2.1 ↑x.2.2.2 ↑x.2.2.1 + ∑ x, dl (mom x.1) (mom x.2) * (θ ↑x.1.1 ↑x.1.2.1 ↑x.1.2.2 * θ ↑x.2.1 ↑x.2.2.1 ↑x.2.2.2) * (dl ↑x.1.1 ↑x.2.1 * g2 ψ ↑x.1.2.1 ↑x.1.2.2 ↑x.2.2.1 ↑x.2.2.2 + g3 ψ ↑x.1.2.2 ↑x.1.2.1 ↑x.2.1 ↑x.2.2.2 ↑x.1.1 ↑x.2.2.1)
  simp only [pp, cp, cr_cr] at F
  have t1 : six P θ (fun b p q c r s => dl b c * g2 ψ p q r s) = quad ψ P fun p q r s => ∑ x ∈ P, θ x p q * θ x r s := by
    contract fun ⟨⟨p, q, r, s⟩, x⟩ => ((x, p, q), (x, r, s))
  have t2 : six P θ (fun b p q c r s => dl q s * g2 ψ c p r b) = quad ψ P fun p q r s => ∑ x ∈ P, θ s q x * θ p r x := by
    contract fun ⟨⟨p, q, r, s⟩, x⟩ => ((s, q, x), (p, r, x))
  have t3 : six P θ (fun b p q c r s => dl p r * g2 ψ c q b s) = quad ψ P fun p q r s => ∑ x ∈ P, θ r x q * θ p x s := by
    contract fun ⟨⟨p, q, r, s⟩, x⟩ => ((r, x, q), (p, x, s))
  have t4 : six P θ (fun b p q c r s => dl p s * g2 ψ c q r b) = quad ψ P fun p q r s => ∑ x ∈ P, θ s x q * θ p r x := by
    contract fun ⟨⟨p, q, r, s⟩, x⟩ => ((s, x, q), (p, r, x))
  have t5 : six P θ (fun b p q c r s => dl q r * g2 ψ c p s b) = quad ψ P fun p q r s => ∑ x ∈ P, θ s q x * θ p x r := by
    contract fun ⟨⟨p, q, r, s⟩, x⟩ => ((s, q, x), (p, x, r))
  have de (p q : P) : dl p q = if p = q then 1 else 0 := by simp [dl]
  have d1 (p q b c : V) : dl (p + q - b) (p + q - c) = dl b c := dl_congr (.inr (by abel))
  have d2 (p q b c : V) : dl (p + q - b) (q + p - c) = dl b c := dl_congr (.inr (by abel))
  have d3 (p q b : V) : dl q (p + q - b) = dl b p := dl_congr (.inl (by abel))
  have d4 (p q b : V) : dl q (q + p - b) = dl b p := dl_congr (.inl (by abel))
  have t6 : six P θ (fun b p q c r s => dl p r * dl q s * g1 ψ c b) = ∑ b ∈ P, (∑ p ∈ P, ∑ q ∈ P, θ b p q * θ b p q) * occ ψ b := by
    simp [-univ_eq_attach, six, Fintype.sum_prod_type, de, mom, d1, ← sum_coe_sort P, sum_mul, g1_self]
  have t7 : six P θ (fun b p q c r s => dl p s * dl q r * g1 ψ c b) = ∑ b ∈ P, (∑ p ∈ P, ∑ q ∈ P, θ b p q * θ b q p) * occ ψ b := by
    simp [-univ_eq_attach, six, Fintype.sum_prod_type, de, mom, d2, ← sum_coe_sort P, sum_mul, g1_self]
  have c1 (α) : four P α θ (fun k b p q => g2 ψ k b q p) = quad ψ P fun p q r s => α p * θ q s r := by
    simp only [four, quad4, Fintype.sum_prod_type]
    --> ⊢ ∑ x, ∑ x_1, ∑ x_2, ∑ x_3, dl (↑x) (mom (x_1, x_2, x_3)) * (α ↑x * θ ↑x_1 ↑x_2 ↑x_3) * g2 ψ ↑x ↑x_1 ↑x_3 ↑x_2 = ∑ x, ∑ x_1, ∑ x_2, ∑ x_3, dl (↑x + ↑x_1) (↑x_2 + ↑x_3) * (α ↑x * θ ↑x_1 ↑x_3 ↑x_2) * g2 ψ ↑x ↑x_1 ↑x_2 ↑x_3
    refine sum_congr rfl fun k _ => sum_congr rfl fun b _ => sum_comm.trans (sum_congr rfl fun r _ => sum_congr rfl fun s _ => ?_)
    --> k : ↥P;  x✝³ : k ∈ univ;  b : ↥P;  x✝² : b ∈ univ;  r : ↥P;  x✝¹ : r ∈ univ;  s : ↥P;  x✝ : s ∈ univ
    --> ⊢ dl (↑k) (mom (b, s, r)) * (α ↑k * θ ↑b ↑s ↑r) * g2 ψ ↑k ↑b ↑r ↑s = dl (↑k + ↑b) (↑r + ↑s) * (α ↑k * θ ↑b ↑s ↑r) * g2 ψ ↑k ↑b ↑r ↑s
    congr 2; /-> ⊢ dl (↑k) (mom (b, s, r)) = dl (↑k + ↑b) (↑r + ↑s) -/ exact dl_congr (.inl (by simp only [mom]; /-> ⊢ ↑k - (↑s + ↑r - ↑b) = ↑k + ↑b - (↑r + ↑s) -/ abel))
  have c2 : four P β θ (fun k b p q => dl q k * g1 ψ b p) = ∑ b ∈ P, (∑ p ∈ P, β p * θ b b p) * occ ψ b := by
    simp [-univ_eq_attach, four, Fintype.sum_prod_type, de, mom, d3, ← sum_coe_sort P, sum_mul, g1_self]; /-> ⊢ ∑ x, ∑ x_1, β ↑x * θ ↑x_1 ↑x_1 ↑x * occ ψ ↑x_1 = ∑ i, ∑ i_1, β ↑i_1 * θ ↑i ↑i ↑i_1 * occ ψ ↑i -/ exact sum_comm
  have c3 : four P β θ (fun k b p q => dl p k * g1 ψ b q) = ∑ b ∈ P, (∑ p ∈ P, β p * θ b p b) * occ ψ b := by
    simp [-univ_eq_attach, four, Fintype.sum_prod_type, de, mom, d4, ← sum_coe_sort P, sum_mul, g1_self]; /-> ⊢ ∑ x, ∑ x_1, β ↑x * θ ↑x_1 ↑x ↑x_1 * occ ψ ↑x_1 = ∑ i, ∑ i_1, β ↑i_1 * θ ↑i ↑i_1 ↑i * occ ψ ↑i -/ exact sum_comm
  have o (α : V → ℝ) (f : V → V → ℝ) : ∑ i : P × P, dl i.1 i.2 * (α i.1 * α i.2) * f i.1 i.2 = ∑ b ∈ P, α b * α b * f b b := by
    simp [-univ_eq_attach, Fintype.sum_prod_type, de, ← sum_coe_sort P]
  rw [o α (g1 ψ)] at E
  --> E : 0 ≤ ∑ b ∈ P, α b * α b * g1 ψ b b + … + …
  rw [o β fun k l => 2 * dl k l * ip ψ ψ - g1 ψ l k] at F
  have E' : 0 ≤ ∑ b ∈ P, α b * α b * occ ψ b + 2 * four P α θ (fun k b p q => g2 ψ k b q p)
      + six P θ (fun b p q c r s => dl b c * g2 ψ p q r s + g3 ψ q p c s b r) := E
  have F' : 0 ≤ ∑ b ∈ P, β b * β b * (2 * dl b b * ip ψ ψ - occ ψ b)
      + 2 * four P β θ (fun k b p q => 2 * (dl q k * g1 ψ b p) - dl p k * g1 ψ b q - g2 ψ k b q p)
      + six P θ (fun b p q c r s => 2 * (dl p r * dl q s * g1 ψ c b) - dl p s * dl q r * g1 ψ c b + 2 * (dl q s * g2 ψ c p r b) - dl p r * g2 ψ c q b s
      - dl p s * g2 ψ c q r b - dl q r * g2 ψ c p s b - g3 ψ q p c s b r) := F
  simp only [six_add, six_sub, six_two, four_sub, four_two, t1, t2, t3, t4, t5, t6, t7, c1, c2, c3] at E' F'
  --> E' : 0 ≤ (∑ b ∈ P, α b * α b * occ ψ b + 2 * quad ψ P fun p q r s => α p * θ q s r) + ((quad ψ P fun p q r s => ∑ x ∈ P, θ x p q * θ x r s) + six P θ fun b p q c r s => g3 ψ q p c s b r)
  simp only [dl_self, mul_sub, sum_sub_distrib, ← sum_mul _ _ (2 * 1 * ip ψ ψ)] at F'
  unfold W1 W2
  --> ⊢ 0 ≤ (2 * ∑ b ∈ P, β b * β b) * (ip ψ) ψ + ∑ b ∈ P, (α b * α b - β b * β b + ∑ p ∈ P, (4 * (β p * θ b b p) - 2 * (β p * θ b p b) + 2 * ∑ q ∈ P, θ b p q * θ b p q - ∑ q ∈ P, θ b p q * θ b q p)) * occ ψ b + quad ψ P fun p q r s => 2 * (α p * θ q s r) - 2 * (β p * θ q s r) + ∑ x ∈ P, θ x p q * θ x r s + 2 * ∑ x ∈ P, θ s q x * θ p r x - ∑ x ∈ P, θ r x q * θ p x s - ∑ x ∈ P, θ s x q * θ p r x - ∑ x ∈ P, θ s q x * θ p x r
  simp only [quad_add, quad_sub, quad_two, sum_add_distrib, sum_sub_distrib, add_mul, sub_mul, ← mul_sum _ _ (2 : ℝ), ← mul_sum _ _ (4 : ℝ), mul_assoc (2 : ℝ), mul_assoc (4 : ℝ)]
  linarith

/-- The pair density matrix at total momentum `K`. -/
def Gam (K p r : V) : ℝ := g2 ψ p (K - p) r (K - r)
def lens (K : V) : Finset V := P.filter fun p => K - p ∈ P
def hh (Q : Finset V) (p r : V) : ℝ := ∑ K ∈ Q, Gam ψ K p r
def Wide (Λ Q : Finset V) : Prop := ∀ a ∈ Λ, ∀ b ∈ Λ, a - b ∈ Q ∧ a + b ∈ Q
variable {ψ P} {N : ℝ} {Λ Q : Finset V}
lemma sum_pairs (hQ : Wide P Q) (f : V → V → ℝ) : ∑ p ∈ P, ∑ q ∈ P, f p q = ∑ K ∈ Q, ∑ p ∈ lens P K, f p (K - p) := by
  simp only [lens, sum_filter]; rw [sum_comm (s := Q)]
  --> ⊢ ∑ p ∈ P, ∑ q ∈ P, f p q = ∑ y ∈ P, ∑ x ∈ Q, if x - y ∈ P then f y (x - y) else 0
  refine sum_congr rfl fun p hp => ?_
  --> p : V;  hp : p ∈ P  ⊢ ∑ q ∈ P, f p q = ∑ x ∈ Q, if x - p ∈ P then f p (x - p) else 0
  rw [← sum_filter]
  --> ⊢ ∑ q ∈ P, f p q = ∑ a ∈ Q with a - p ∈ P, f p (a - p)
  exact sum_equiv (Equiv.addLeft p) (fun q => by simpa using fun h => (hQ p hp q h).2) (by simp)
lemma quad_lens (hQ : Wide P Q) (W) : quad ψ P W = ∑ K ∈ Q, ∑ p ∈ lens P K, ∑ r ∈ lens P K, W p (K - p) r (K - r) * Gam ψ K p r := by
  rw [quad, sum_pairs hQ]
  --> ⊢ ∑ K ∈ Q, ∑ p ∈ lens P K, ∑ r ∈ P, ∑ s ∈ P, dl (p + (K - p)) (r + s) * W p (K - p) r s * g2 ψ p (K - p) r s = …
  refine sum_congr rfl fun K _ => sum_congr rfl fun p _ => ?_
  --> K : V;  x✝¹ : K ∈ Q;  p : V;  x✝ : p ∈ lens P K
  --> ⊢ ∑ r ∈ P, ∑ s ∈ P, dl (p + (K - p)) (r + s) * W p (K - p) r s * g2 ψ p (K - p) r s = ∑ r ∈ lens P K, W p (K - p) r (K - r) * Gam ψ K p r
  simp [lens, sum_filter, dl, ← sub_eq_iff_eq_add', Gam]
lemma Wide.mono (hQ : Wide Λ Q) (h : P ⊆ Λ) : Wide P Q := fun a ha b hb => hQ a (h ha) b (h hb)
lemma State.occ_out (S : State N Λ ψ) {p} (h : p ∉ Λ) : occ ψ p = 0 := by simp [occ, S.out p h]
lemma State.g2_out (S : State N Λ ψ) {p} (h : p ∉ Λ) (q r s) : g2 ψ p q r s = 0 := by simp [g2, S.out p h]
lemma State.hh_eq (S : State N Λ ψ) (hQ : Wide Λ Q) (p r) : hh ψ Q p r = ∑ q ∈ Λ, g2 ψ p q r (p + q - r) := by
  by_cases hp : p ∈ Λ
  --> hp : p ∈ Λ
  · symm
    --> ⊢ ∑ q ∈ Λ, g2 ψ p q r (p + q - r) = hh ψ Q p r
    refine sum_of_injOn (p + ·) (add_right_injective p).injOn (fun q hq => (hQ p hp q hq).2) (fun K _ h => ?_) (by simp [Gam])
    --> K : V;  x✝ : K ∈ Q;  h : K ∉ (fun x => p + x) '' ↑Λ  ⊢ Gam ψ K p r = 0
    rw [Gam, g2_swap, S.g2_out]; /-> ⊢ K - p ∉ Λ -/ exact fun e => h ⟨_, e, by simp⟩
  --> hp : p ∉ Λ
  · simp [hh, Gam, S.g2_out hp]
lemma State.total (S : State N Λ ψ) : ∑ p ∈ Λ, occ ψ p = N * ip ψ ψ := by
  simpa [← occ_eq] using congrArg (ip ψ) S.num
lemma State.dens_ee (S : State N Λ ψ) (hQ : Wide Λ Q) (b p) : ip (dens Λ ψ (b - p)) (ee b p ψ) = occ ψ p + hh ψ Q b p := by
  simp only [dens, map_sum, LinearMap.sum_apply, ee_ee, sum_add_distrib, S.hh_eq hQ]
  --> ⊢ ∑ x ∈ Λ, dl (x + (b - p)) b * g1 ψ x p + ∑ x ∈ Λ, g2 ψ x b (x + (b - p)) p = occ ψ p + ∑ q ∈ Λ, g2 ψ b q p (b + q - p)
  congr 1
  --> ⊢ ∑ x ∈ Λ, dl (x + (b - p)) b * g1 ψ x p = occ ψ p
  · have this x : dl (x + (b - p)) b = dl x p := dl_congr (.inl (by abel))
    simp only [this]
    --> ⊢ ∑ x ∈ Λ, dl x p * g1 ψ x p = occ ψ p
    simpa [dl, g1_self] using fun h => (S.occ_out h).symm
  --> ⊢ ∑ x ∈ Λ, g2 ψ x b (x + (b - p)) p = ∑ q ∈ Λ, g2 ψ b q p (b + q - p)
  · exact sum_congr rfl fun x _ => by rw [g2_swap]; congr 1; /-> x : V;  x✝ : x ∈ Λ  ⊢ x + (b - p) = b + x - p -/ abel
lemma State.dens_zero (S : State N Λ ψ) : dens Λ ψ 0 = N • ψ := by simpa [dens] using S.num
lemma State.hh_self (S : State N Λ ψ) (hQ : Wide Λ Q) (p) : hh ψ Q p p = (N - 1) * occ ψ p := by
  have := S.dens_ee hQ p p
  --> this : (ip (dens Λ ψ (p - p))) ((ee p p) ψ) = occ ψ p + hh ψ Q p p
  simp only [sub_self, S.dens_zero, map_smul, LinearMap.smul_apply, ← occ_eq, smul_eq_mul] at this
  --> this : N * occ ψ p = occ ψ p + hh ψ Q p p
  linarith
lemma State.partners (S : State N Λ ψ) (hQ : Wide Λ Q) (hP : P ⊆ Λ) (p) : ∑ q ∈ P, g2 ψ p q p q ≤ (N - 1) * occ ψ p := by
  rw [← S.hh_self hQ, S.hh_eq hQ]; simp only [add_sub_cancel_left]
  --> ⊢ ∑ q ∈ P, g2 ψ p q p q ≤ ∑ q ∈ Λ, g2 ψ p q p q
  exact sum_le_sum_of_subset_of_nonneg hP fun _ _ _ => g2_nonneg _ _ _
lemma State.local_energy (S : State N Λ ψ) (hQ : Wide Λ Q) (u : V → ℝ) :
    ∑ q ∈ Q, u q * (ip (dens Λ ψ q) (dens Λ ψ q) - N * ip ψ ψ) = ∑ K ∈ Q, ∑ b ∈ Λ, ∑ p ∈ Λ, u (b - p) * Gam ψ K b p := by
  have e q : ip (dens Λ ψ q) (dens Λ ψ q) - N * ip ψ ψ = ∑ p ∈ Λ, hh ψ Q (p + q) p := by
    have this p := S.dens_ee hQ (p + q) p
    --> this : ∀ (p : V), (ip (dens Λ ψ (p + q - p))) ((ee (p + q) p) ψ) = occ ψ p + hh ψ Q (p + q) p
    simp only [add_sub_cancel_left] at this
    --> this : ∀ (p : V), (ip (dens Λ ψ q)) ((ee (p + q) p) ψ) = occ ψ p + hh ψ Q (p + q) p
    nth_rw 2 [dens]; simp only [map_sum, this, sum_add_distrib, S.total]; /-> ⊢ N * (ip ψ) ψ + ∑ x ∈ Λ, hh ψ Q (x + q) x - N * (ip ψ) ψ = ∑ x ∈ Λ, hh ψ Q (x + q) x -/ ring
  trans ∑ b ∈ Λ, ∑ p ∈ Λ, u (b - p) * hh ψ Q b p
  --> ⊢ ∑ q ∈ Q, u q * ((ip (dens Λ ψ q)) (dens Λ ψ q) - N * (ip ψ) ψ) = ∑ b ∈ Λ, ∑ p ∈ Λ, u (b - p) * hh ψ Q b p
  · simp only [e, mul_sum]; rw [sum_comm, sum_comm (t := Λ)]
    --> ⊢ ∑ y ∈ Λ, ∑ x ∈ Q, u x * hh ψ Q (y + x) y = ∑ y ∈ Λ, ∑ x ∈ Λ, u (x - y) * hh ψ Q x y
    refine sum_congr rfl fun p hp => Eq.symm ?_
    --> p : V;  hp : p ∈ Λ  ⊢ ∑ x ∈ Λ, u (x - p) * hh ψ Q x p = ∑ x ∈ Q, u x * hh ψ Q (p + x) p
    refine sum_of_injOn (· - p) sub_left_injective.injOn (fun b hb => (hQ b hb p hp).1) (fun q _ h => ?_) (by simp)
    --> q : V;  x✝ : q ∈ Q;  h : q ∉ (fun x => x - p) '' ↑Λ  ⊢ u q * hh ψ Q (p + q) p = 0
    have : p + q ∉ Λ := fun e => h ⟨_, e, by simp⟩
    simp [hh, Gam, S.g2_out this]
  --> ⊢ ∑ b ∈ Λ, ∑ p ∈ Λ, u (b - p) * hh ψ Q b p = ∑ K ∈ Q, ∑ b ∈ Λ, ∑ p ∈ Λ, u (b - p) * Gam ψ K b p
  · simp only [hh, mul_sum]; rw [sum_comm (s := Q)]; /-> ⊢ ∑ x ∈ Λ, ∑ p ∈ Λ, ∑ i ∈ Q, u (x - p) * Gam ψ i x p = ∑ y ∈ Λ, ∑ x ∈ Q, ∑ p ∈ Λ, u (y - p) * Gam ψ x y p -/ exact sum_congr rfl fun _ _ => sum_comm
/-- The squares of a density wave plus a one-body operator of the basis. -/
theorem State.density (S : State N Λ ψ) (hQ : Wide Λ Q) (hP : P ⊆ Λ) (ρ : V → ℝ) (c : V → V → ℝ) :
    0 ≤ ∑ q ∈ Q, ρ q * ρ q * ip (dens Λ ψ q) (dens Λ ψ q) + ∑ p ∈ P, (∑ b ∈ P, c b p * (2 * ρ (b - p) + c b p)) * occ ψ p
      + ∑ b ∈ P, ∑ p ∈ P, 2 * ρ (b - p) * c b p * hh ψ Q b p + quad ψ P fun p q r s => c r p * c q s := by
  have G := graded (fun q : Q => q.1) (fun x : P × P => x.1.1 - x.2.1) (fun q => dens Λ ψ q) (fun x => ee x.1 x.2 ψ) (ρ ·) fun x => c x.1 x.2
  --> G : 0 ≤ ∑ i, dl ↑i.1 ↑i.2 * (ρ ↑i.1 * ρ ↑i.2) * (ip (dens Λ ψ ↑i.1)) (dens Λ ψ ↑i.2) + 2 * ∑ i, dl (↑i.1) (↑i.2.1 - ↑i.2.2) * (ρ ↑i.1 * c ↑i.2.1 ↑i.2.2) * (ip (dens Λ ψ ↑i.1)) ((ee ↑i.2.1 ↑i.2.2) ψ) + ∑ i, dl (↑i.1.1 - ↑i.1.2) (↑i.2.1 - ↑i.2.2) * (c ↑i.1.1 ↑i.1.2 * c ↑i.2.1 ↑i.2.2) * (ip ((ee ↑i.1.1 ↑i.1.2) ψ)) ((ee ↑i.2.1 ↑i.2.2) ψ)
  have de {P : Finset V} (p q : P) : dl p q = if p = q then 1 else 0 := by simp [dl]
  have a : ∑ i : Q × Q, dl i.1 i.2 * (ρ i.1 * ρ i.2) * ip (dens Λ ψ i.1) (dens Λ ψ i.2) = ∑ q ∈ Q, ρ q * ρ q * ip (dens Λ ψ q) (dens Λ ψ q) := by
    simp [-univ_eq_attach, Fintype.sum_prod_type, de, ← sum_coe_sort Q]
  have b : ∑ i : Q × P × P, dl i.1 (i.2.1 - i.2.2) * (ρ i.1 * c i.2.1 i.2.2) * ip (dens Λ ψ i.1) (ee i.2.1 i.2.2 ψ) =
      ∑ b ∈ P, ∑ p ∈ P, ρ (b - p) * c b p * (occ ψ p + hh ψ Q b p) := by
    rw [Fintype.sum_prod_type_right, Fintype.sum_prod_type]; simp only [← sum_coe_sort P]
    --> ⊢ ∑ x, ∑ x_1, ∑ x_2, dl (↑x_2) (↑x - ↑x_1) * (ρ ↑x_2 * c ↑x ↑x_1) * (ip (dens Λ ψ ↑x_2)) ((ee ↑x ↑x_1) ψ) = ∑ i, ∑ i_1, ρ (↑i - ↑i_1) * c ↑i ↑i_1 * (occ ψ ↑i_1 + hh ψ Q ↑i ↑i_1)
    refine sum_congr rfl fun b _ => sum_congr rfl fun p _ => ?_
    --> b : ↥P;  x✝¹ : b ∈ univ;  p : ↥P;  x✝ : p ∈ univ
    --> ⊢ ∑ x, dl (↑x) (↑b - ↑p) * (ρ ↑x * c ↑b ↑p) * (ip (dens Λ ψ ↑x)) ((ee ↑b ↑p) ψ) = ρ (↑b - ↑p) * c ↑b ↑p * (occ ψ ↑p + hh ψ Q ↑b ↑p)
    rw [Fintype.sum_eq_single ⟨b - p, (hQ _ (hP b.2) _ (hP p.2)).1⟩]
    --> ⊢ dl (↑⟨↑b - ↑p, ⋯⟩) (↑b - ↑p) * (ρ ↑⟨↑b - ↑p, ⋯⟩ * c ↑b ↑p) * (ip (dens Λ ψ ↑⟨↑b - ↑p, ⋯⟩)) ((ee ↑b ↑p) ψ) = …
    · simp [dl_self, S.dens_ee hQ]
    --> ⊢ ∀ (x : ↥Q), x ≠ ⟨↑b - ↑p, ⋯⟩ → dl (↑x) (↑b - ↑p) * (ρ ↑x * c ↑b ↑p) * (ip (dens Λ ψ ↑x)) ((ee ↑b ↑p) ψ) = 0
    · intro q h; rw [dl, if_neg fun e => h (Subtype.ext e)]; /-> q : ↥Q;  h : q ≠ ⟨↑b - ↑p, ⋯⟩  ⊢ 0 * (ρ ↑q * c ↑b ↑p) * (ip (dens Λ ψ ↑q)) ((ee ↑b ↑p) ψ) = 0 -/ simp
  have d : ∑ i : (P × P) × P × P, dl (i.1.1 - i.1.2) (i.2.1 - i.2.2) * (c i.1.1 i.1.2 * c i.2.1 i.2.2) * ip (ee i.1.1 i.1.2 ψ) (ee i.2.1 i.2.2 ψ) =
      ∑ b ∈ P, ∑ p ∈ P, c b p * c b p * occ ψ p + quad ψ P fun p q r s => c r p * c q s := by
    simp only [ee_ee, mul_add, sum_add_distrib]; congr 1
    --> ⊢ ∑ x, dl (↑x.1.1 - ↑x.1.2) (↑x.2.1 - ↑x.2.2) * (c ↑x.1.1 ↑x.1.2 * c ↑x.2.1 ↑x.2.2) * (dl ↑x.1.1 ↑x.2.1 * g1 ψ ↑x.1.2 ↑x.2.2) = …
    · have d1 (b p r : V) : dl (b - p) (b - r) = dl p r := dl_congr (.inr (by abel))
      simp [-univ_eq_attach, Fintype.sum_prod_type, de, d1, ← sum_coe_sort P, g1_self]
    --> ⊢ ∑ x, dl (↑x.1.1 - ↑x.1.2) (↑x.2.1 - ↑x.2.2) * (c ↑x.1.1 ↑x.1.2 * c ↑x.2.1 ↑x.2.2) * g2 ψ ↑x.1.2 ↑x.2.1 ↑x.1.1 ↑x.2.2 = …
    · rw [quad4]
      --> ⊢ … = ∑ i, dl (↑i.1 + ↑i.2.1) (↑i.2.2.1 + ↑i.2.2.2) * (c ↑i.2.2.1 ↑i.1 * c ↑i.2.1 ↑i.2.2.2) * g2 ψ ↑i.1 ↑i.2.1 ↑i.2.2.1 ↑i.2.2.2
      refine Fintype.sum_equiv ⟨fun ⟨⟨b, p⟩, e, r⟩ => (p, e, b, r), fun ⟨p, e, b, r⟩ => ((b, p), e, r), fun _ => rfl, fun _ => rfl⟩ _ _ fun ⟨⟨b, p⟩, e, r⟩ => ?_
      --> x✝ : (↥P × ↥P) × ↥P × ↥P;  b p e r : ↥P  ⊢ (long)
      simp only [Equiv.coe_fn_mk]; congr 2; /-> ⊢ dl (↑b - ↑p) (↑e - ↑r) = dl (↑p + ↑e) (↑b + ↑r) -/ exact dl_congr (.inr (by abel))
  rw [a, b, d] at G
  --> G : 0 ≤ ∑ q ∈ Q, ρ q * ρ q * (ip (dens Λ ψ q)) (dens Λ ψ q) + 2 * ∑ b ∈ P, ∑ p ∈ P, ρ (b - p) * c b p * (occ ψ p + hh ψ Q b p) + (∑ b ∈ P, ∑ p ∈ P, c b p * c b p * occ ψ p + quad ψ P fun p q r s => c r p * c q s)
  have : ∑ p ∈ P, (∑ b ∈ P, c b p * (2 * ρ (b - p) + c b p)) * occ ψ p + ∑ b ∈ P, ∑ p ∈ P, 2 * ρ (b - p) * c b p * hh ψ Q b p =
      2 * ∑ b ∈ P, ∑ p ∈ P, ρ (b - p) * c b p * (occ ψ p + hh ψ Q b p) + ∑ b ∈ P, ∑ p ∈ P, c b p * c b p * occ ψ p := by
    simp only [sum_mul]; rw [sum_comm]; simp only [mul_sum, ← sum_add_distrib]
    --> ⊢ ∑ x ∈ P, ∑ x_1 ∈ P, (c x x_1 * (2 * ρ (x - x_1) + c x x_1) * occ ψ x_1 + 2 * ρ (x - x_1) * c x x_1 * hh ψ Q x x_1) = ∑ x ∈ P, ∑ x_1 ∈ P, (2 * (ρ (x - x_1) * c x x_1 * (occ ψ x_1 + hh ψ Q x x_1)) + c x x_1 * c x x_1 * occ ψ x_1)
    exact sum_congr rfl fun _ _ => sum_congr rfl fun _ _ => by ring
  linarith

/-- The pair density matrix is a sum of squares of functions that are even or odd under exchange. -/
theorem State.lift (S : State N Λ ψ) (K : V) (Φ : (V → V → ℝ) → ℝ) (add : ∀ A B, Φ (A + B) = Φ A + Φ B)
    (h : ∀ (s : ℝ) (x : V → ℝ), s = 1 ∨ s = -1 → (∀ p, x (K - p) = s * x p) → 0 ≤ Φ fun p r => x p * x r) : 0 ≤ Φ (Gam ψ K) := by
  let φ σ τ p := an (K - p, τ) (an (p, σ) ψ)
  let T := (Λ ×ˢ (univ : Finset (Bool × Bool))).biUnion fun i => (φ i.2.1 i.2.2 i.1).support
  have hT σ τ p : (φ σ τ p).support ⊆ T := by
    by_cases hp : p ∈ Λ
    --> hp : p ∈ Λ
    · exact fun x hx => mem_biUnion.2 ⟨(p, σ, τ), mem_product.2 ⟨hp, mem_univ _⟩, hx⟩
    --> hp : p ∉ Λ
    · simp [φ, S.out p hp]
  have ex σ τ p : φ σ τ (K - p) = -φ τ σ p := by simp only [φ, sub_sub_cancel]; /-> ⊢ (an (p, τ)) ((an (K - p, σ)) ψ) = -(an (K - p, σ)) ((an (p, τ)) ψ) -/ exact an_an _ _ _
  let x (s : ℝ) σ τ t p := (φ σ τ p t - s * φ τ σ p t) / 2
  have : Gam ψ K = ∑ t ∈ T, ∑ σ, ∑ τ, ((fun p r => x 1 σ τ t p * x 1 σ τ t r) + fun p r => x (-1) σ τ t p * x (-1) σ τ t r) := by
    ext p r
    --> p r : V  ⊢ Gam ψ K p r = (∑ t ∈ T, …) p r
    change ∑ σ, ∑ τ, ip (φ σ τ p) (φ σ τ r) = _
    --> ⊢ ∑ σ, ∑ τ, (ip (φ σ τ p)) (φ σ τ r) = …
    simp only [ip_eq _ (hT _ _ _), Finset.sum_apply, Fintype.sum_bool, Pi.add_apply, ← sum_add_distrib, x]
    exact sum_congr rfl fun _ _ => by ring
  change 0 ≤ AddMonoidHom.mk' Φ add (Gam ψ K)
  simp only [this, map_sum, map_add]
  --> ⊢ 0 ≤ ∑ x_1 ∈ T, ∑ x_2, ∑ x_3, (((AddMonoidHom.mk' Φ add) fun p r => x 1 x_2 x_3 x_1 p * x 1 x_2 x_3 x_1 r) + (AddMonoidHom.mk' Φ add) fun p r => x (-1) x_2 x_3 x_1 p * x (-1) x_2 x_3 x_1 r)
  refine sum_nonneg fun t _ => sum_nonneg fun σ _ => sum_nonneg fun τ _ => add_nonneg (h 1 _ (.inl rfl) ?_) (h (-1) _ (.inr rfl) ?_) <;>
    (intro p; simp only [x, ex, Finsupp.neg_apply]; ring)

/-- The square for one electron outside the basis. Its exchange terms are charged to the partner's occupations. -/
theorem outer (ψ : Fock) (P : Finset V) (a : V) (α : ℝ) (θ : V → V → ℝ) (χ : V → ℝ) (hχ : ∀ p q, χ (p + q) = 1 ∨ χ (p + q) = 0 ∧ θ p q = 0) :
    0 ≤ α * α * occ ψ a + 2 * α * ∑ p ∈ P, ∑ q ∈ P, θ p q * g2 ψ a (p + q - a) p q + quad ψ P (fun p q r s => θ p q * θ r s)
      + ∑ p ∈ P, ∑ q ∈ P, θ p q ^ 2 * (3 * occ ψ (p + q - a) + ∑ r ∈ P, (3 * χ (p + r) + 2 * χ (q + r)) * g2 ψ (p + q - a) r (p + q - a) r) := by
  let b (x : P × P) : V := x.1 + x.2 - a
  have E := graded' (fun _ : Unit => 0) (fun _ : P × P => 0) (fun _ σ => an (a, σ) ψ) (fun x => rem ψ (b x) x.2 x.1) (fun _ => α) fun x => θ x.1 x.2
  --> E : 0 ≤ ∑ i, dl 0 0 * (α * α) * ∑ σ, (ip ((an (a, σ)) ψ)) ((an (a, σ)) ψ) + 2 * ∑ i, dl 0 0 * (α * θ ↑i.2.1 ↑i.2.2) * ∑ σ, (ip ((an (a, σ)) ψ)) (rem ψ (b i.2) (↑i.2.2) (↑i.2.1) σ) + ∑ i, dl 0 0 * (θ ↑i.1.1 ↑i.1.2 * θ ↑i.2.1 ↑i.2.2) * ∑ σ, (ip (rem ψ (b i.1) (↑i.1.2) (↑i.1.1) σ)) (rem ψ (b i.2) (↑i.2.2) (↑i.2.1) σ)
  have F := graded' (fun _ : Unit => 0) (fun _ : P × P => 0) (fun _ σ => 0) (fun x => put ψ (b x) x.2 x.1) (fun _ => 0) fun x => θ x.1 x.2
  --> F : 0 ≤ ∑ i, dl 0 0 * (0 * 0) * ∑ σ, (ip 0) 0 + 2 * ∑ i, dl 0 0 * (0 * θ ↑i.2.1 ↑i.2.2) * ∑ σ, (ip 0) (put ψ (b i.2) (↑i.2.2) (↑i.2.1) σ) + ∑ i, dl 0 0 * (θ ↑i.1.1 ↑i.1.2 * θ ↑i.2.1 ↑i.2.2) * ∑ σ, (ip (put ψ (b i.1) (↑i.1.2) (↑i.1.1) σ)) (put ψ (b i.2) (↑i.2.2) (↑i.2.1) σ)
  simp only [dl_self, one_mul, zero_mul, mul_zero, sum_const_zero, zero_add, an_rem] at E F
  --> E : 0 ≤ ∑ x, α * α * … + 2 * ∑ x, α * θ ↑x.2.1 ↑x.2.2 * g2 ψ a (b x.2) ↑x.2.1 ↑x.2.2 + ∑ x, θ ↑x.1.1 ↑x.1.2 * θ ↑x.2.1 ↑x.2.2 * ∑ σ, (ip (rem ψ (b x.1) (↑x.1.2) (↑x.1.1) σ)) (rem ψ (b x.2) (↑x.2.2) (↑x.2.1) σ)
  --> F : 0 ≤ ∑ x, θ ↑x.1.1 ↑x.1.2 * θ ↑x.2.1 ↑x.2.2 * ∑ σ, (ip (put ψ (b x.1) (↑x.1.2) (↑x.1.1) σ)) (put ψ (b x.2) (↑x.2.2) (↑x.2.1) σ)
  let A (b p q r s : V) := (dl p r * dl q s + dl p s * dl q r / 2) * occ ψ b
    + (dl q s + dl p s / 2) * g2 ψ b r b r + (dl p r / 2 + dl q r / 2) * g2 ψ b s b s
  have one (b p q c r s : V) (hb : b = q + p - a) (hc : c = s + r - a) (x y : ℝ) :
      x * y * ∑ σ, ip (rem ψ b p q σ) (rem ψ c r s σ) + x * y * ∑ σ, ip (put ψ b p q σ) (put ψ c r s σ) ≤
        dl (q + p) (s + r) * (x * y) * g2 ψ q p s r + (x ^ 2 * A b p q r s + y ^ 2 * A c r s p q) := by
    rw [rem_rem, (sum_congr rfl fun σ _ => ip_comm _ _).trans (put_put ψ b p q c r s), g2_swap ψ q p,
      show dl (q + p) (s + r) = dl b c from dl_congr (.inl (by rw [hb, hc]; /-> ⊢ q + p - (s + r) = q + p - a - (s + r - a) -/ abel))]
    --> ⊢ x * y * (dl b c * g2 ψ p q r s + g3 ψ q p c s b r) + x * y * (2 * (dl p r * dl q s * g1 ψ c b) - dl p s * dl q r * g1 ψ c b + 2 * (dl q s * g2 ψ c p r b) - dl p r * g2 ψ c q b s - dl p s * g2 ψ c q r b - dl q r * g2 ψ c p s b - g3 ψ q p c s b r) ≤ dl b c * (x * y) * g2 ψ p q r s + …
    have o1 : dl p r * dl q s * (2 * x * y * g1 ψ c b) ≤ dl p r * dl q s * (x ^ 2 * occ ψ b + y ^ 2 * occ ψ c) := by
      unfold dl; split_ifs with h1 h2 <;> simp
      --> h1 : p = r;  h2 : q = s  ⊢ 2 * x * y * g1 ψ c b ≤ x ^ 2 * occ ψ b + y ^ 2 * occ ψ c
      rw [show c = b by rw [hb, hc, h1, h2], g1_self]; /-> ⊢ 2 * x * y * occ ψ b ≤ x ^ 2 * occ ψ b + y ^ 2 * occ ψ b -/ nlinarith [mul_nonneg (sq_nonneg (x - y)) (occ_nonneg ψ b)]
    have o2 : dl p s * dl q r * (-2 * x * y * g1 ψ c b) ≤ dl p s * dl q r * (x ^ 2 * occ ψ b + y ^ 2 * occ ψ c) := by
      unfold dl; split_ifs with h1 h2 <;> simp
      --> h1 : p = s;  h2 : q = r  ⊢ -(2 * x * y * g1 ψ c b) ≤ x ^ 2 * occ ψ b + y ^ 2 * occ ψ c
      rw [show c = b by rw [hb, hc, h1, h2, add_comm], g1_self]; /-> ⊢ -(2 * x * y * occ ψ b) ≤ x ^ 2 * occ ψ b + y ^ 2 * occ ψ b -/ nlinarith [mul_nonneg (sq_nonneg (x + y)) (occ_nonneg ψ b)]
    have o3 := mul_le_mul_of_nonneg_left (g2_le ψ c p r b y x) (dl_nonneg q s)
    --> o3 : dl q s * (2 * y * x * g2 ψ c p r b) ≤ dl q s * (y ^ 2 * g2 ψ c p c p + x ^ 2 * g2 ψ r b r b)
    have o4 := mul_le_mul_of_nonneg_left (g2_le ψ c q b s y (-x)) (dl_nonneg p r)
    --> o4 : dl p r * (2 * y * -x * g2 ψ c q b s) ≤ dl p r * (y ^ 2 * g2 ψ c q c q + (-x) ^ 2 * g2 ψ b s b s)
    have o5 := mul_le_mul_of_nonneg_left (g2_le ψ c q r b y (-x)) (dl_nonneg p s)
    --> o5 : dl p s * (2 * y * -x * g2 ψ c q r b) ≤ dl p s * (y ^ 2 * g2 ψ c q c q + (-x) ^ 2 * g2 ψ r b r b)
    have o6 := mul_le_mul_of_nonneg_left (g2_le ψ c p s b y (-x)) (dl_nonneg q r)
    --> o6 : dl q r * (2 * y * -x * g2 ψ c p s b) ≤ dl q r * (y ^ 2 * g2 ψ c p c p + (-x) ^ 2 * g2 ψ s b s b)
    rw [g2_swap ψ r b] at o3 o5; rw [g2_swap ψ s b] at o6
    --> o3 : dl q s * (2 * y * x * g2 ψ c p r b) ≤ dl q s * (y ^ 2 * g2 ψ c p c p + x ^ 2 * g2 ψ b r b r)
    --> o5 : dl p s * (2 * y * -x * g2 ψ c q r b) ≤ dl p s * (y ^ 2 * g2 ψ c q c q + (-x) ^ 2 * g2 ψ b r b r)
    --> o6 : dl q r * (2 * y * -x * g2 ψ c p s b) ≤ dl q r * (y ^ 2 * g2 ψ c p c p + (-x) ^ 2 * g2 ψ b s b s)
    simp only [A, dl_comm r p, dl_comm s q, dl_comm s p, dl_comm r q]
    --> ⊢ … ≤ dl b c * (x * y) * g2 ψ p q r s + (x ^ 2 * ((dl p r * dl q s + dl p s * dl q r / 2) * occ ψ b + (dl q s + dl p s / 2) * g2 ψ b r b r + (dl p r / 2 + dl q r / 2) * g2 ψ b s b s) + y ^ 2 * ((dl p r * dl q s + dl q r * dl p s / 2) * occ ψ c + (dl q s + dl q r / 2) * g2 ψ c p c p + (dl p r / 2 + dl p s / 2) * g2 ψ c q c q))
    linarith
  have two (x y : P × P) : θ x.1 x.2 * θ y.1 y.2 * ∑ σ, ip (rem ψ (b x) x.2 x.1 σ) (rem ψ (b y) y.2 y.1 σ)
      + θ x.1 x.2 * θ y.1 y.2 * ∑ σ, ip (put ψ (b x) x.2 x.1 σ) (put ψ (b y) y.2 y.1 σ) ≤ dl (x.1 + x.2) (y.1 + y.2) * (θ x.1 x.2 * θ y.1 y.2) * g2 ψ x.1 x.2 y.1 y.2
      + (θ x.1 x.2 ^ 2 * (A (b x) x.2 x.1 y.2 y.1 * χ (y.1 + y.2)) + θ y.1 y.2 ^ 2 * (A (b y) y.2 y.1 x.2 x.1 * χ (x.1 + x.2))) := by
    rcases hχ x.1 x.2 with h1 | h1
    --> h1 : χ (↑x.1 + ↑x.2) = 1
    · rcases hχ y.1 y.2 with h2 | h2
      --> h2 : χ (↑y.1 + ↑y.2) = 1
      · rw [h1, h2, mul_one, mul_one]; /-> ⊢ … ≤ … + (θ ↑x.1 ↑x.2 ^ 2 * A (b x) ↑x.2 ↑x.1 ↑y.2 ↑y.1 + θ ↑y.1 ↑y.2 ^ 2 * A (b y) ↑y.2 ↑y.1 ↑x.2 ↑x.1) -/ exact one _ _ _ _ _ _ rfl rfl _ _
      --> h2 : χ (↑y.1 + ↑y.2) = 0 ∧ θ ↑y.1 ↑y.2 = 0
      · simp [h2]
    --> h1 : χ (↑x.1 + ↑x.2) = 0 ∧ θ ↑x.1 ↑x.2 = 0
    · simp [h1]
  have all := sum_le_sum (s := univ) fun (i : (P × P) × P × P) _ => two i.1 i.2
  have row : 2 * ∑ x : P × P, ∑ y : P × P, θ x.1 x.2 ^ 2 * (A (b x) x.2 x.1 y.2 y.1 * χ (y.1 + y.2)) ≤
      ∑ x : P × P, θ x.1 x.2 ^ 2 * (3 * occ ψ (b x) + ∑ r : P, (3 * χ (x.1 + r) + 2 * χ (x.2 + r)) * g2 ψ (b x) r (b x) r) := by
    rw [mul_sum]; refine sum_le_sum fun x _ => ?_
    --> x : ↥P × ↥P;  x✝ : x ∈ univ
    --> ⊢ 2 * ∑ y, θ ↑x.1 ↑x.2 ^ 2 * (A (b x) ↑x.2 ↑x.1 ↑y.2 ↑y.1 * χ (↑y.1 + ↑y.2)) ≤ θ ↑x.1 ↑x.2 ^ 2 * (3 * occ ψ (b x) + ∑ r, (3 * χ (↑x.1 + ↑r) + 2 * χ (↑x.2 + ↑r)) * g2 ψ (b x) (↑r) (b x) ↑r)
    rcases (hχ x.1 x.2).symm with h1 | h1
    --> h1 : χ (↑x.1 + ↑x.2) = 0 ∧ θ ↑x.1 ↑x.2 = 0
    · simp [h1]
    --> h1 : χ (↑x.1 + ↑x.2) = 1
    rw [← mul_sum, mul_left_comm]; gcongr
    --> ⊢ 2 * ∑ i, A (b x) ↑x.2 ↑x.1 ↑i.2 ↑i.1 * χ (↑i.1 + ↑i.2) ≤ 3 * occ ψ (b x) + …
    have de (p q : P) : dl p q = if p = q then 1 else 0 := by simp [dl]
    have h2 := add_comm x.1.1 x.2 ▸ h1
    --> h2 : χ (↑x.2 + ↑x.1) = 1
    have cm (p : V) : ∑ r : P, g2 ψ (b x) r (b x) r * χ (r + p) = ∑ r : P, χ (p + r) * g2 ψ (b x) r (b x) r :=
      sum_congr rfl fun _ _ => by rw [add_comm, mul_comm]
    have cm' (p : V) : ∑ r : P, g2 ψ (b x) r (b x) r * χ (p + r) = ∑ r : P, χ (p + r) * g2 ψ (b x) r (b x) r :=
      sum_congr rfl fun _ _ => mul_comm _ _
    simp [-univ_eq_attach, A, Fintype.sum_prod_type, de, add_mul, sum_add_distrib, ite_div, mul_assoc, ← mul_sum, h1, h2, cm, cm']
    --> ⊢ 2 * (occ ψ (b x) + 2⁻¹ * occ ψ (b x) + (∑ r, χ (↑x.1 + ↑r) * g2 ψ (b x) (↑r) (b x) ↑r + 2⁻¹ * ∑ r, χ (↑x.2 + ↑r) * g2 ψ (b x) (↑r) (b x) ↑r) + (2⁻¹ * ∑ r, χ (↑x.2 + ↑r) * g2 ψ (b x) (↑r) (b x) ↑r + 2⁻¹ * ∑ r, χ (↑x.1 + ↑r) * g2 ψ (b x) (↑r) (b x) ↑r)) ≤ 3 * occ ψ (b x) + (3 * ∑ i, χ (↑x.1 + ↑i) * g2 ψ (b x) (↑i) (b x) ↑i + 2 * ∑ i, χ (↑x.2 + ↑i) * g2 ψ (b x) (↑i) (b x) ↑i)
    linarith
  simp only [sum_add_distrib] at all
  rw [Fintype.sum_prod_type fun i : (P × P) × P × P => θ i.1.1 i.1.2 ^ 2 * _, Fintype.sum_prod_type_right fun i : (P × P) × P × P => θ i.2.1 i.2.2 ^ 2 * _] at all
  simp only [quad, ← sum_coe_sort P]
  --> ⊢ 0 ≤ α * α * occ ψ a + 2 * α * ∑ i, ∑ i_1, θ ↑i ↑i_1 * g2 ψ a (↑i + ↑i_1 - a) ↑i ↑i_1 + ∑ i, ∑ i_1, ∑ i_2, ∑ i_3, dl (↑i + ↑i_1) (↑i_2 + ↑i_3) * (θ ↑i ↑i_1 * θ ↑i_2 ↑i_3) * g2 ψ ↑i ↑i_1 ↑i_2 ↑i_3 + ∑ i, ∑ i_1, θ ↑i ↑i_1 ^ 2 * (3 * occ ψ (↑i + ↑i_1 - a) + ∑ i_2, (3 * χ (↑i + ↑i_2) + 2 * χ (↑i_1 + ↑i_2)) * g2 ψ (↑i + ↑i_1 - a) (↑i_2) (↑i + ↑i_1 - a) ↑i_2)
  simp only [Fintype.sum_prod_type, Fintype.sum_unique, ← occ.eq_1, mul_assoc α, ← mul_sum _ _ α, b] at all row E F
  --> row : 2 * ∑ x, ∑ x_1, ∑ x_2, ∑ x_3, θ ↑x ↑x_1 ^ 2 * (A (↑x + ↑x_1 - a) ↑x_1 ↑x ↑x_3 ↑x_2 * χ (↑x_2 + ↑x_3)) ≤ ∑ x, ∑ x_1, θ ↑x ↑x_1 ^ 2 * (3 * occ ψ (↑x + ↑x_1 - a) + ∑ x_2, (3 * χ (↑x + ↑x_2) + 2 * χ (↑x_1 + ↑x_2)) * g2 ψ (↑x + ↑x_1 - a) (↑x_2) (↑x + ↑x_1 - a) ↑x_2)
  --> E : 0 ≤ α * (α * occ ψ a) + 2 * (α * ∑ x, ∑ x_1, θ ↑x ↑x_1 * g2 ψ a (↑x + ↑x_1 - a) ↑x ↑x_1) + ∑ x, ∑ x_1, ∑ x_2, ∑ x_3, θ ↑x ↑x_1 * θ ↑x_2 ↑x_3 * ∑ x_4, (ip (rem ψ (↑x + ↑x_1 - a) (↑x_1) (↑x) x_4)) (rem ψ (↑x_2 + ↑x_3 - a) (↑x_3) (↑x_2) x_4)
  --> F : 0 ≤ ∑ x, ∑ x_1, ∑ x_2, ∑ x_3, θ ↑x ↑x_1 * θ ↑x_2 ↑x_3 * ∑ x_4, (ip (put ψ (↑x + ↑x_1 - a) (↑x_1) (↑x) x_4)) (put ψ (↑x_2 + ↑x_3 - a) (↑x_3) (↑x_2) x_4)
  linarith

end Gas
end

/-! # The short-range part of the interaction, and the plane waves outside the basis -/
noncomputable section
namespace Gas
open Finset

def qf (D : Finset V) (A : V → V → ℝ) (x : V → ℝ) : ℝ := ∑ p ∈ D, ∑ r ∈ D, A p r * (x p * x r)
def lin (D : Finset V) (c x : V → ℝ) : ℝ := ∑ q ∈ D, c q * x q
variable {D P Λ L : Finset V} {x : V → ℝ}
lemma qf_add (A B : V → V → ℝ) : qf D (fun p r => A p r + B p r) x = qf D A x + qf D B x := by simp only [qf, add_mul, sum_add_distrib]
lemma qf_sub (A B : V → V → ℝ) : qf D (fun p r => A p r - B p r) x = qf D A x - qf D B x := by simp only [qf, sub_mul, sum_sub_distrib]
lemma qf_mul (a : ℝ) (A : V → V → ℝ) : qf D (fun p r => a * A p r) x = a * qf D A x := by simp only [qf, mul_sum, mul_assoc]
lemma qf_zero : qf D (fun _ _ => 0) x = 0 := by simp [qf]
lemma qf_sum (A : V → V → V → ℝ) : qf D (fun p r => ∑ e ∈ L, A e p r) x = ∑ e ∈ L, qf D (A e) x := by
  simp only [qf, sum_mul]; rw [sum_comm (s := L)]; /-> ⊢ ∑ x_1 ∈ D, ∑ x_2 ∈ D, ∑ i ∈ L, A i x_1 x_2 * (x x_1 * x x_2) = ∑ y ∈ D, ∑ x_1 ∈ L, ∑ r ∈ D, A x_1 y r * (x y * x r) -/ exact sum_congr rfl fun _ _ => sum_comm
lemma qf_prod (a b : V → ℝ) : qf D (fun p r => a p * b r) x = lin D a x * lin D b x := by
  simp only [qf, lin, sum_mul_sum]; /-> ⊢ ∑ x_1 ∈ D, ∑ x_2 ∈ D, a x_1 * b x_2 * (x x_1 * x x_2) = ∑ i ∈ D, ∑ j ∈ D, a i * x i * (b j * x j) -/ exact sum_congr rfl fun _ _ => sum_congr rfl fun _ _ => by ring
lemma lin_sum (a : V → ℝ) (X : V → V → ℝ) : lin D (fun q => ∑ e ∈ L, a e * X e q) x = ∑ e ∈ L, a e * lin D (X e) x := by
  simp only [lin, sum_mul, mul_sum, mul_assoc]; /-> ⊢ ∑ x_1 ∈ D, ∑ x_2 ∈ L, a x_2 * (X x_2 x_1 * x x_1) = ∑ e ∈ L, ∑ i ∈ D, a e * (X e i * x i) -/ exact sum_comm

lemma gauss_pos {s : ℝ} (hs : 0 ≤ s) : 0 ≤ qf D (fun p r => Real.exp (-s * nsq (p - r))) x := by
  let dot (p r : V) : ℝ := ∑ k, (p k : ℝ) * r k
  have pw n : ∀ x, 0 ≤ qf D (fun p r => dot p r ^ n) x := by
    induction n with
    --> ⊢ ∀ (x : V → ℝ), 0 ≤ qf D (fun p r => dot p r ^ 0) x
    | zero => intro x; simpa [qf, ← sum_mul_sum] using mul_self_nonneg _
    | succ n ih =>
      --> ih : ∀ (x : V → ℝ), 0 ≤ qf D (fun p r => dot p r ^ n) x
      --> ⊢ ∀ (x : V → ℝ), 0 ≤ qf D (fun p r => dot p r ^ (n + 1)) x
      intro x
      refine (add_nonneg (add_nonneg (ih fun p => p 0 * x p) (ih fun p => p 1 * x p)) (ih fun p => p 2 * x p)).trans_eq ?_
      --> ⊢ (((qf D (fun p r => dot p r ^ n) fun p => ↑(p 0) * x p) + qf D (fun p r => dot p r ^ n) fun p => ↑(p 1) * x p) + qf D (fun p r => dot p r ^ n) fun p => ↑(p 2) * x p) = …
      simp only [qf, ← sum_add_distrib]
      --> ⊢ ∑ x_1 ∈ D, ∑ x_2 ∈ D, (dot x_1 x_2 ^ n * (↑(x_1 0) * x x_1 * (↑(x_2 0) * x x_2)) + dot x_1 x_2 ^ n * (↑(x_1 1) * x x_1 * (↑(x_2 1) * x x_2)) + dot x_1 x_2 ^ n * (↑(x_1 2) * x x_1 * (↑(x_2 2) * x x_2))) = ∑ x_1 ∈ D, ∑ x_2 ∈ D, dot x_1 x_2 ^ (n + 1) * (x x_1 * x x_2)
      refine sum_congr rfl fun p _ => sum_congr rfl fun r _ => ?_
      --> p : V;  x✝¹ : p ∈ D;  r : V;  x✝ : r ∈ D
      --> ⊢ dot p r ^ n * (↑(p 0) * x p * (↑(r 0) * x r)) + dot p r ^ n * (↑(p 1) * x p * (↑(r 1) * x r)) + dot p r ^ n * (↑(p 2) * x p * (↑(r 2) * x r)) = dot p r ^ (n + 1) * (x p * x r)
      rw [pow_succ]; generalize dot p r ^ n = t; simp only [dot, Fin.sum_univ_three]; /-> t : ℝ  ⊢ t * (↑(p 0) * x p * (↑(r 0) * x r)) + t * (↑(p 1) * x p * (↑(r 1) * x r)) + t * (↑(p 2) * x p * (↑(r 2) * x r)) = t * (↑(p 0) * ↑(r 0) + ↑(p 1) * ↑(r 1) + ↑(p 2) * ↑(r 2)) * (x p * x r) -/ ring
  let y p := Real.exp (-s * nsq p) * x p
  have h := hasSum_sum (s := D) fun p _ => hasSum_sum (s := D) fun r _ => (NormedSpace.expSeries_div_hasSum_exp (2 * s * dot p r)).mul_right (y p * y r)
  --> h : HasSum (fun b => ∑ i ∈ D, ∑ i_1 ∈ D, (2 * s * dot i i_1) ^ b / ↑b.factorial * (y i * y i_1)) (∑ i ∈ D, ∑ i_1 ∈ D, NormedSpace.exp (2 * s * dot i i_1) * (y i * y i_1))
  refine (h.nonneg fun n => ?_).trans_eq (sum_congr rfl fun p _ => sum_congr rfl fun r _ => ?_)
  --> n : ℕ  ⊢ 0 ≤ ∑ i ∈ D, ∑ i_1 ∈ D, (2 * s * dot i i_1) ^ n / ↑n.factorial * (y i * y i_1)
  · refine (mul_nonneg (by positivity : 0 ≤ (2 * s) ^ n / n.factorial) (pw n y)).trans_eq ?_
    --> ⊢ (2 * s) ^ n / ↑n.factorial * qf D (fun p r => dot p r ^ n) y = …
    simp only [qf, mul_sum]; /-> ⊢ ∑ x ∈ D, ∑ i ∈ D, (2 * s) ^ n / ↑n.factorial * (dot x i ^ n * (y x * y i)) = … -/ exact sum_congr rfl fun _ _ => sum_congr rfl fun _ _ => by ring
  --> p : V;  x✝¹ : p ∈ D;  r : V;  x✝ : r ∈ D
  --> ⊢ NormedSpace.exp (2 * s * dot p r) * (y p * y r) = (fun p r => Real.exp (-s * nsq (p - r))) p r * (x p * x r)
  · have : -s * nsq (p - r) = 2 * s * dot p r + (-s * nsq p + -s * nsq r) := by simp [nsq_eq, dot, Fin.sum_univ_three]; /-> ⊢ -(s * ((↑(p 0) - ↑(r 0)) ^ 2 + (↑(p 1) - ↑(r 1)) ^ 2 + (↑(p 2) - ↑(r 2)) ^ 2)) = 2 * s * (↑(p 0) * ↑(r 0) + ↑(p 1) * ↑(r 1) + ↑(p 2) * ↑(r 2)) + (-(s * (↑(p 0) ^ 2 + ↑(p 1) ^ 2 + ↑(p 2) ^ 2)) + -(s * (↑(r 0) ^ 2 + ↑(r 1) ^ 2 + ↑(r 2) ^ 2))) -/ ring
    simp only [this, Real.exp_add, ← Real.exp_eq_exp_ℝ, y]; /-> ⊢ Real.exp (2 * s * dot p r) * (Real.exp (-s * nsq p) * x p * (Real.exp (-s * nsq r) * x r)) = Real.exp (2 * s * dot p r) * (Real.exp (-s * nsq p) * Real.exp (-s * nsq r)) * (x p * x r) -/ ring
def ker (s t e : ℝ) : ℝ := ∫ τ in s..t, Real.exp (-τ * e)
lemma ker_eq (s t e) : ker s t e = if e = 0 then t - s else (Real.exp (-s * e) - Real.exp (-t * e)) / e := by
  split_ifs with h
  --> h : e = 0  ⊢ ker s t e = t - s
  · simp [ker, h]
  --> h : ¬e = 0  ⊢ ker s t e = (Real.exp (-s * e) - Real.exp (-t * e)) / e
  · simp only [ker, neg_mul_comm]
    --> ⊢ ∫ (τ : ℝ) in s..t, Real.exp (τ * -e) = (Real.exp (s * -e) - Real.exp (t * -e)) / e
    rw [intervalIntegral.integral_comp_mul_right Real.exp (neg_ne_zero.2 h), integral_exp, smul_eq_mul]; field_simp; /-> ⊢ -(Real.exp (-(e * t)) - Real.exp (-(e * s))) = Real.exp (-(e * s)) - Real.exp (-(e * t)) -/ ring
lemma ker_split (s t e) : ker 0 t e = ker 0 s e + ker s t e := by simp only [ker_eq]; /-> ⊢ (if e = 0 then t - 0 else (Real.exp (-0 * e) - Real.exp (-t * e)) / e) = (if e = 0 then s - 0 else (Real.exp (-0 * e) - Real.exp (-s * e)) / e) + if e = 0 then t - s else (Real.exp (-s * e) - Real.exp (-t * e)) / e -/ split_ifs <;> ring
lemma ker_nonneg {s t} (h : s ≤ t) (e) : 0 ≤ ker s t e := intervalIntegral.integral_nonneg h fun _ _ => (Real.exp_pos _).le
lemma ker_pos {s t : ℝ} (hs : 0 ≤ s) (h : s ≤ t) : 0 ≤ qf D (fun p r => ker s t (nsq (p - r))) x := by
  refine (intervalIntegral.integral_nonneg (μ := MeasureTheory.volume) h fun τ hτ => gauss_pos (D := D) (x := x) (hs.trans hτ.1)).trans_eq ?_
  --> ⊢ ∫ (u : ℝ) in s..t, qf D (fun p r => Real.exp (-u * nsq (p - r))) x = qf D (fun p r => ker s t (nsq (p - r))) x
  unfold qf
  --> ⊢ ∫ (u : ℝ) in s..t, ∑ p ∈ D, ∑ r ∈ D, … p r * (x p * x r) = ∑ p ∈ D, ∑ r ∈ D, (fun p r => ker s t (nsq (p - r))) p r * (x p * x r)
  rw [intervalIntegral.integral_finsetSum fun _ _ => Continuous.intervalIntegrable (by fun_prop) _ _]
  --> ⊢ ∑ i ∈ D, ∫ (x_1 : ℝ) in s..t, ∑ r ∈ D, (fun p r => Real.exp (-x_1 * nsq (p - r))) i r * (x i * x r) = …
  refine sum_congr rfl fun p _ => ?_
  --> p : V;  x✝ : p ∈ D  ⊢ ∫ (x_1 : ℝ) in s..t, ∑ r ∈ D, … p r * (x p * x r) = …
  rw [intervalIntegral.integral_finsetSum fun _ _ => Continuous.intervalIntegrable (by fun_prop) _ _]
  --> ⊢ ∑ i ∈ D, ∫ (x_1 : ℝ) in s..t, … p i * (x p * x i) = …
  simp only [intervalIntegral.integral_mul_const, ker]
lemma ker_le {s t e : ℝ} (he : 0 < e) : ker s t e ≤ Real.exp (-s * e) / e := by
  rw [ker_eq, if_neg he.ne']; gcongr; /-> ⊢ Real.exp (-s * e) - Real.exp (-t * e) ≤ Real.exp (-s * e) -/ linarith [Real.exp_pos (-t * e)]
lemma ker_lip {t a b : ℝ} (ht : 0 ≤ t) (ha : 0 < a) (hb : 0 < b) : |ker 0 t a - ker 0 t b| ≤ |1 / a - 1 / b| := by
  wlog h : a ≤ b
  --> this : ∀ {t a b : ℝ}, 0 ≤ t → 0 < a → 0 < b → a ≤ b → |ker 0 t a - ker 0 t b| ≤ |1 / a - 1 / b|
  --> h : ¬a ≤ b
  · rw [abs_sub_comm, abs_sub_comm (1 / a)]; /-> ⊢ |ker 0 t b - ker 0 t a| ≤ |1 / b - 1 / a| -/ exact this ht hb ha (le_of_not_ge h)
  --> h : a ≤ b
  have h1 : ker 0 t b ≤ ker 0 t a := intervalIntegral.integral_mono_on ht (Continuous.intervalIntegrable (by fun_prop) _ _)
    (Continuous.intervalIntegrable (by fun_prop) _ _) fun τ hτ => Real.exp_le_exp.2 (by nlinarith [hτ.1])
  have h2 : Real.exp (-t * b) / b ≤ Real.exp (-t * a) / a := div_le_div₀ (Real.exp_pos _).le (Real.exp_le_exp.2 (by nlinarith)) ha h
  rw [abs_of_nonneg (sub_nonneg.2 h1)]; refine le_trans ?_ (le_abs_self _)
  --> ⊢ ker 0 t a - ker 0 t b ≤ 1 / a - 1 / b
  simp only [ker_eq, if_neg ha.ne', if_neg hb.ne', sub_div, neg_zero, zero_mul, Real.exp_zero]; /-> ⊢ 1 / a - Real.exp (-t * a) / a - (1 / b - Real.exp (-t * b) / b) ≤ 1 / a - 1 / b -/ linarith
lemma triangle (a e : V) : (√(nsq a) - √(nsq e)) ^ 2 ≤ nsq (a - e) ∧ nsq (a - e) ≤ (√(nsq a) + √(nsq e)) ^ 2 := by
  have h : |∑ k, (a k : ℝ) * e k| ≤ √(nsq a) * √(nsq e) := by
    rw [← Real.sqrt_mul (nsq_nonneg a)]; /-> ⊢ |∑ k, ↑(a k) * ↑(e k)| ≤ √(nsq a * nsq e) -/ exact Real.abs_le_sqrt (sum_mul_sq_le_sq_mul_sq _ _ _)
  have : nsq (a - e) = nsq a + nsq e - 2 * ∑ k, (a k : ℝ) * e k := by simp [nsq_eq, Fin.sum_univ_three]; /-> ⊢ (↑(a 0) - ↑(e 0)) ^ 2 + (↑(a 1) - ↑(e 1)) ^ 2 + (↑(a 2) - ↑(e 2)) ^ 2 = ↑(a 0) ^ 2 + ↑(a 1) ^ 2 + ↑(a 2) ^ 2 + (↑(e 0) ^ 2 + ↑(e 1) ^ 2 + ↑(e 2) ^ 2) - 2 * (↑(a 0) * ↑(e 0) + ↑(a 1) * ↑(e 1) + ↑(a 2) * ↑(e 2)) -/ ring
  rw [abs_le] at h
  --> h : -(√(nsq a) * √(nsq e)) ≤ ∑ k, ↑(a k) * ↑(e k) ∧ ∑ k, ↑(a k) * ↑(e k) ≤ √(nsq a) * √(nsq e)
  constructor <;> nlinarith [Real.sq_sqrt (nsq_nonneg a), Real.sq_sqrt (nsq_nonneg e)]
def farErr (s R e : ℝ) : ℝ := if s = 0 then (R / (R - √e)) ^ 2 - 1 else (R / (R - √e)) ^ 2 * Real.exp (-s * (R - √e) ^ 2)
lemma ker_far {s t R : ℝ} (hs : 0 ≤ s) (hst : s ≤ t) (hR : 0 < R) {a e : V} (ha : R ^ 2 ≤ nsq a) (he : nsq e < R ^ 2) :
    |ker s t (nsq (a - e)) - if s = 0 then ker s t (nsq a) else 0| ≤ farErr s R (nsq e) / nsq a := by
  obtain ⟨t1, t2⟩ := triangle a e
  --> t1 : (√(nsq a) - √(nsq e)) ^ 2 ≤ nsq (a - e);  t2 : nsq (a - e) ≤ (√(nsq a) + √(nsq e)) ^ 2
  have hA : R ≤ √(nsq a) := Real.le_sqrt_of_sq_le ha
  have hE : √(nsq e) < R := (Real.sqrt_lt' hR).2 he
  have E0 := Real.sqrt_nonneg (nsq e)
  --> E0 : 0 ≤ √(nsq e)
  rw [← Real.sq_sqrt (nsq_nonneg a)]; unfold farErr
  --> ⊢ |ker s t (nsq (a - e)) - if s = 0 then ker s t (√(nsq a) ^ 2) else 0| ≤ (if s = 0 then (R / (R - √(nsq e))) ^ 2 - 1 else (R / (R - √(nsq e))) ^ 2 * Real.exp (-s * (R - √(nsq e)) ^ 2)) / √(nsq a) ^ 2
  generalize √(nsq a) = A at *; generalize √(nsq e) = E at *; generalize nsq (a - e) = d at *
  --> A : ℝ;  hA : R ≤ A;  E : ℝ;  hE : E < R;  E0 : 0 ≤ E;  d : ℝ;  t1 : (A - E) ^ 2 ≤ d
  --> t2 : d ≤ (A + E) ^ 2
  --> ⊢ |ker s t d - if s = 0 then ker s t (A ^ 2) else 0| ≤ (if s = 0 then (R / (R - E)) ^ 2 - 1 else (R / (R - E)) ^ 2 * Real.exp (-s * (R - E) ^ 2)) / A ^ 2
  have A0 : 0 < A := by linarith
  have G0 : 0 < R - E := by linarith
  have d1 : (R - E) ^ 2 ≤ d := le_trans (by gcongr) t1
  have d0 : 0 < d := lt_of_lt_of_le (by positivity) d1
  have d2 : (A * (R - E) / R) ^ 2 ≤ d := le_trans (by gcongr; rw [div_le_iff₀ hR]; nlinarith) t1
  have up : 1 / d ≤ (R / (R - E)) ^ 2 / A ^ 2 := (one_div_le_one_div_of_le (by positivity) d2).trans_eq (by field_simp)
  split_ifs with h
  --> h : s = 0  ⊢ |ker s t d - ker s t (A ^ 2)| ≤ ((R / (R - E)) ^ 2 - 1) / A ^ 2
  · subst h
    --> hs : 0 ≤ 0;  hst : 0 ≤ t  ⊢ |ker 0 t d - ker 0 t (A ^ 2)| ≤ ((R / (R - E)) ^ 2 - 1) / A ^ 2
    have d3 : d ≤ (A * R / (R - E)) ^ 2 := t2.trans (by gcongr; rw [le_div_iff₀ G0]; /-> ⊢ (A + E) * (R - E) ≤ A * R -/ nlinarith)
    have lo : (2 - (R / (R - E)) ^ 2) / A ^ 2 ≤ 1 / d := by
      refine le_trans ?_ (one_div_le_one_div_of_le d0 d3)
      --> ⊢ (2 - (R / (R - E)) ^ 2) / A ^ 2 ≤ 1 / (A * R / (R - E)) ^ 2
      field_simp; /-> ⊢ R ^ 2 * (2 * (R - E) ^ 2 - R ^ 2) ≤ (R - E) ^ 4 -/ nlinarith [sq_nonneg (R ^ 2 - (R - E) ^ 2)]
    refine (ker_lip hst d0 (by positivity)).trans (abs_le.2 ?_)
    --> ⊢ -(((R / (R - E)) ^ 2 - 1) / A ^ 2) ≤ 1 / d - 1 / A ^ 2 ∧ 1 / d - 1 / A ^ 2 ≤ ((R / (R - E)) ^ 2 - 1) / A ^ 2
    simp only [div_eq_mul_inv] at up lo ⊢
    --> up : 1 * d⁻¹ ≤ (R * (R - E)⁻¹) ^ 2 * (A ^ 2)⁻¹;  lo : (2 - (R * (R - E)⁻¹) ^ 2) * (A ^ 2)⁻¹ ≤ 1 * d⁻¹
    --> ⊢ -(((R * (R - E)⁻¹) ^ 2 - 1) * (A ^ 2)⁻¹) ≤ 1 * d⁻¹ - 1 * (A ^ 2)⁻¹ ∧ 1 * d⁻¹ - 1 * (A ^ 2)⁻¹ ≤ ((R * (R - E)⁻¹) ^ 2 - 1) * (A ^ 2)⁻¹
    constructor <;> linarith
  --> h : ¬s = 0  ⊢ |ker s t d - 0| ≤ (R / (R - E)) ^ 2 * Real.exp (-s * (R - E) ^ 2) / A ^ 2
  · rw [sub_zero, abs_of_nonneg (ker_nonneg hst _)]
    --> ⊢ ker s t d ≤ (R / (R - E)) ^ 2 * Real.exp (-s * (R - E) ^ 2) / A ^ 2
    have : Real.exp (-s * d) ≤ Real.exp (-s * (R - E) ^ 2) := Real.exp_le_exp.2 (by nlinarith)
    have := mul_le_mul up this (by positivity) (by positivity)
    --> this : 1 / d * Real.exp (-s * d) ≤ (R / (R - E)) ^ 2 / A ^ 2 * Real.exp (-s * (R - E) ^ 2)
    exact (ker_le d0).trans (by convert this using 1 <;> ring)

/-- The data of one completion of the square in the short-range interaction. -/
structure Variant where
  (L Near : Finset V)
  (s R zeta hf : ℝ)
  (X : V → V → ℝ)
  (w : V → ℝ)
namespace Variant
variable (T : Variant) (v0 t : ℝ) (P : Finset V) (h : V → ℝ)
def c (a q : V) : ℝ := ∑ e ∈ T.L, v0 * ker T.s t (nsq (a - e)) * T.X e q
def far (p r : V) : ℝ := 2 * v0 ^ 2 * ((if T.s = 0 then 1 else 0) * ((∑ e ∈ T.L, 1 * T.X e p) * ∑ e ∈ T.L, 1 * T.X e r)
  + (∑ e ∈ T.L, farErr T.s T.R (nsq e) ^ 2 / T.w e) * ∑ e ∈ T.L, T.w e * (T.X e p * T.X e r))
def second (p r : V) : ℝ := ∑ a ∈ T.Near, (if a ∈ P then 0 else 1 / h a) * (T.c v0 t a p * T.c v0 t a r) + T.zeta / T.hf * T.far v0 p r
def U (κ : ℝ) (p r : V) : ℝ := T.c v0 t p r - 1 / 2 * ∑ e ∈ T.L, T.X e p * T.c v0 t e r - κ * T.second v0 t P h p r
structure Good : Prop where
  s0 : 0 ≤ T.s
  st : T.s ≤ t
  R0 : 0 < T.R
  hf0 : 0 < T.hf
  hL : ∀ e ∈ T.L, nsq e < T.R ^ 2 ∧ 0 < T.w e
  hN : ∀ a ∉ T.Near, T.R ^ 2 ≤ nsq a ∧ T.hf * nsq a ≤ h a
  hz : ∀ S : Finset V, ∑ a ∈ S \ T.Near, 1 / nsq a ^ 3 ≤ T.zeta
variable {T t P h}
lemma Good.square (G : T.Good t h) (hL : T.L ⊆ Λ) : ∑ a ∈ Λ, x a * lin D (T.c v0 t a) x - 1 / 2 * ∑ e ∈ T.L, lin D (T.X e) x * lin D (T.c v0 t e) x ≤
    1 / 2 * qf Λ (fun p r => v0 * ker 0 t (nsq (p - r))) x ∨ v0 < 0 := by
  refine (le_or_gt 0 v0).imp_left fun hv => ?_
  --> hv : 0 ≤ v0
  --> ⊢ ∑ a ∈ Λ, x a * lin D (T.c v0 t a) x - 1 / 2 * ∑ e ∈ T.L, lin D (T.X e) x * lin D (T.c v0 t e) x ≤ 1 / 2 * qf Λ (fun p r => v0 * ker 0 t (nsq (p - r))) x
  let ξ e := if e ∈ T.L then lin D (T.X e) x else 0
  let u a e := v0 * ker T.s t (nsq (a - e))
  have e a : lin D (T.c v0 t a) x = ∑ e ∈ Λ, u a e * ξ e := by
    unfold c; /-> ⊢ lin D (fun q => ∑ e ∈ T.L, v0 * ker T.s t (nsq (a - e)) * T.X e q) x = ∑ e ∈ Λ, u a e * ξ e -/ simp only [lin_sum, ξ, u, mul_ite, mul_zero, sum_ite_mem, inter_eq_right.2 hL]
  have e2 (f : V → ℝ) : ∑ e ∈ T.L, lin D (T.X e) x * f e = ∑ e ∈ Λ, ξ e * f e := by
    simp only [ξ, ite_mul, zero_mul, sum_ite_mem, inter_eq_right.2 hL]
  have p1 := mul_nonneg hv (ker_pos (D := Λ) (x := x) le_rfl G.s0)
  --> p1 : 0 ≤ v0 * qf Λ (fun p r => ker 0 T.s (nsq (p - r))) x
  have p2 := mul_nonneg hv (ker_pos (D := Λ) (x := fun a => x a - ξ a) G.s0 G.st)
  --> p2 : 0 ≤ v0 * qf Λ (fun p r => ker T.s t (nsq (p - r))) fun a => x a - ξ a
  rw [← qf_mul] at p1 p2
  --> p1 : 0 ≤ qf Λ (fun p r => v0 * ker 0 T.s (nsq (p - r))) x
  --> p2 : 0 ≤ qf Λ (fun p r => v0 * ker T.s t (nsq (p - r))) fun a => x a - ξ a
  simp only [e2, e, ker_split T.s t, mul_add, qf_add]
  --> ⊢ ∑ x_1 ∈ Λ, x x_1 * ∑ e ∈ Λ, u x_1 e * ξ e - 1 / 2 * ∑ e ∈ Λ, ξ e * ∑ e_1 ∈ Λ, u e e_1 * ξ e_1 ≤ 1 / 2 * qf Λ (fun p r => v0 * ker 0 T.s (nsq (p - r))) x + 1 / 2 * qf Λ (fun p r => v0 * ker T.s t (nsq (p - r))) x
  have sy : ∑ a ∈ Λ, ξ a * ∑ e ∈ Λ, u a e * x e = ∑ a ∈ Λ, x a * ∑ e ∈ Λ, u a e * ξ e := by
    simp only [mul_sum]; rw [sum_comm]; /-> ⊢ ∑ y ∈ Λ, ∑ x_1 ∈ Λ, ξ x_1 * (u x_1 y * x y) = ∑ x_1 ∈ Λ, ∑ i ∈ Λ, x x_1 * (u x_1 i * ξ i) -/ exact sum_congr rfl fun a _ => sum_congr rfl fun e _ => by simp only [u, nsq_comm a e]; /-> a : V;  x✝¹ : a ∈ Λ;  e : V;  x✝ : e ∈ Λ  ⊢ ξ e * (v0 * ker T.s t (nsq (e - a)) * x a) = x a * (v0 * ker T.s t (nsq (e - a)) * ξ e) -/ ring
  have : qf Λ u (fun a => x a - ξ a) = qf Λ u x - ∑ a ∈ Λ, ξ a * ∑ e ∈ Λ, u a e * x e - ∑ a ∈ Λ, x a * ∑ e ∈ Λ, u a e * ξ e + ∑ a ∈ Λ, ξ a * ∑ e ∈ Λ, u a e * ξ e := by
    simp only [qf, mul_sum, ← sum_sub_distrib, ← sum_add_distrib]; /-> ⊢ ∑ x_1 ∈ Λ, ∑ x_2 ∈ Λ, u x_1 x_2 * ((x x_1 - ξ x_1) * (x x_2 - ξ x_2)) = ∑ x_1 ∈ Λ, ∑ x_2 ∈ Λ, (u x_1 x_2 * (x x_1 * x x_2) - ξ x_1 * (u x_1 x_2 * x x_2) - x x_1 * (u x_1 x_2 * ξ x_2) + ξ x_1 * (u x_1 x_2 * ξ x_2)) -/ exact sum_congr rfl fun _ _ => sum_congr rfl fun _ _ => by ring
  simp only [u] at *; linarith
lemma Good.far_le (G : T.Good t h) {a} (ha : a ∉ T.Near) : 1 / h a * lin D (T.c v0 t a) x ^ 2 ≤ 1 / nsq a ^ 3 / T.hf * qf D (T.far v0) x := by
  obtain ⟨h1, h2⟩ := G.hN a ha
  --> h1 : T.R ^ 2 ≤ nsq a;  h2 : T.hf * nsq a ≤ h a
  have a0 : 0 < nsq a := lt_of_lt_of_le (pow_pos G.R0 2) h1
  suffices (nsq a * lin D (T.c v0 t a) x) ^ 2 ≤ qf D (T.far v0) x by
    --> this : (nsq a * lin D (T.c v0 t a) x) ^ 2 ≤ qf D (T.far v0) x
    have := G.hf0
    --> this : 0 < T.hf
    calc _ ≤ 1 / (T.hf * nsq a) * lin D (T.c v0 t a) x ^ 2 := by gcongr
      _ = 1 / nsq a ^ 3 / T.hf * (nsq a * lin D (T.c v0 t a) x) ^ 2 := by field_simp
      _ ≤ _ := by gcongr
  unfold far c; simp only [qf_mul, qf_add, qf_sum, qf_prod, lin_sum]
  --> ⊢ (nsq a * ∑ e ∈ T.L, v0 * ker T.s t (nsq (a - e)) * lin D (T.X e) x) ^ 2 ≤ 2 * v0 ^ 2 * ((if T.s = 0 then 1 else 0) * ((∑ e ∈ T.L, 1 * lin D (T.X e) x) * ∑ e ∈ T.L, 1 * lin D (T.X e) x) + (∑ e ∈ T.L, farErr T.s T.R (nsq e) ^ 2 / T.w e) * ∑ x_1 ∈ T.L, T.w x_1 * (lin D (T.X x_1) x * lin D (T.X x_1) x))
  have k e he := ker_far G.s0 G.st G.R0 h1 (G.hL e he).1
  --> k : ∀ e ∈ T.L, |ker T.s t (nsq (a - e)) - if T.s = 0 then ker T.s t (nsq a) else 0| ≤ farErr T.s T.R (nsq e) / nsq a
  have m1 : (nsq a * if T.s = 0 then ker T.s t (nsq a) else 0) ^ 2 ≤ if T.s = 0 then 1 else 0 := by
    split_ifs with h
    --> G : T.Good t h✝;  h2 : T.hf * nsq a ≤ h✝ a;  h : T.s = 0  ⊢ (nsq a * ker T.s t (nsq a)) ^ 2 ≤ 1
    · refine pow_le_one₀ (mul_nonneg a0.le (ker_nonneg G.st _)) ?_
      --> ⊢ nsq a * ker T.s t (nsq a) ≤ 1
      simpa [h] using (le_div_iff₀' a0).1 (ker_le (s := T.s) (t := t) a0)
    --> G : T.Good t h✝;  h2 : T.hf * nsq a ≤ h✝ a;  h : ¬T.s = 0  ⊢ (nsq a * 0) ^ 2 ≤ 0
    · simp
  generalize (if T.s = 0 then ker T.s t (nsq a) else 0) = m at *
  --> m : ℝ;  k : ∀ e ∈ T.L, |ker T.s t (nsq (a - e)) - m| ≤ farErr T.s T.R (nsq e) / nsq a
  --> m1 : (nsq a * m) ^ 2 ≤ if T.s = 0 then 1 else 0
  have cs := sum_sq_le_sum_mul_sum_of_sq_le_mul T.L (r := fun e => nsq a * (ker T.s t (nsq (a - e)) - m) * lin D (T.X e) x)
    (f := fun e => farErr T.s T.R (nsq e) ^ 2 / T.w e) (g := fun e => T.w e * (lin D (T.X e) x * lin D (T.X e) x))
    (fun e he => div_nonneg (sq_nonneg _) (G.hL e he).2.le) (fun e he => mul_nonneg (G.hL e he).2.le (mul_self_nonneg _)) fun e he => by
      --> e : V;  he : e ∈ T.L
      --> ⊢ (nsq a * (ker T.s t (nsq (a - e)) - m) * lin D (T.X e) x) ^ 2 ≤ farErr T.s T.R (nsq e) ^ 2 / T.w e * (T.w e * (lin D (T.X e) x * lin D (T.X e) x))
      have w0 := (G.hL e he).2
      --> w0 : 0 < T.w e
      have := k e he
      --> this : |ker T.s t (nsq (a - e)) - m| ≤ farErr T.s T.R (nsq e) / nsq a
      calc _ = nsq a ^ 2 * |ker T.s t (nsq (a - e)) - m| ^ 2 * lin D (T.X e) x ^ 2 := by rw [sq_abs]; /-> ⊢ … = nsq a ^ 2 * (ker T.s t (nsq (a - e)) - m) ^ 2 * lin D (T.X e) x ^ 2 -/ ring
        _ ≤ nsq a ^ 2 * (farErr T.s T.R (nsq e) / nsq a) ^ 2 * lin D (T.X e) x ^ 2 := by gcongr
        _ = _ := by field_simp
  --> cs : (∑ i ∈ T.L, nsq a * (ker T.s t (nsq (a - i)) - m) * lin D (T.X i) x) ^ 2 ≤ (∑ i ∈ T.L, farErr T.s T.R (nsq i) ^ 2 / T.w i) * ∑ i ∈ T.L, T.w i * (lin D (T.X i) x * lin D (T.X i) x)
  have : nsq a * ∑ e ∈ T.L, v0 * ker T.s t (nsq (a - e)) * lin D (T.X e) x =
      v0 * (nsq a * m * ∑ e ∈ T.L, 1 * lin D (T.X e) x + ∑ e ∈ T.L, nsq a * (ker T.s t (nsq (a - e)) - m) * lin D (T.X e) x) := by
    simp only [mul_sum, ← sum_add_distrib]; /-> ⊢ ∑ i ∈ T.L, nsq a * (v0 * ker T.s t (nsq (a - i)) * lin D (T.X i) x) = ∑ i ∈ T.L, v0 * (nsq a * m * (1 * lin D (T.X i) x) + nsq a * (ker T.s t (nsq (a - i)) - m) * lin D (T.X i) x) -/ exact sum_congr rfl fun _ _ => by ring
  rw [this]
  --> ⊢ (v0 * (nsq a * m * ∑ e ∈ T.L, 1 * lin D (T.X e) x + ∑ e ∈ T.L, nsq a * (ker T.s t (nsq (a - e)) - m) * lin D (T.X e) x)) ^ 2 ≤ …
  have key (m A B k C : ℝ) (h : m ^ 2 ≤ k) (h' : B ^ 2 ≤ C) : (v0 * (m * A + B)) ^ 2 ≤ 2 * v0 ^ 2 * (k * (A * A) + C) := by
    have : (m * A + B) ^ 2 ≤ 2 * (k * (A * A) + C) := by nlinarith [sq_nonneg (m * A - B), mul_le_mul_of_nonneg_right h (sq_nonneg A)]
    nlinarith [mul_le_mul_of_nonneg_left this (sq_nonneg v0)]
  exact key _ _ _ _ _ m1 cs
lemma Good.far_nonneg (G : T.Good t h) : 0 ≤ qf D (T.far v0) x := by
  unfold far; simp only [qf_mul, qf_add, qf_sum, qf_prod]
  --> ⊢ 0 ≤ 2 * v0 ^ 2 * ((if T.s = 0 then 1 else 0) * (lin D (fun p => ∑ e ∈ T.L, 1 * T.X e p) x * lin D (fun p => ∑ e ∈ T.L, 1 * T.X e p) x) + (∑ e ∈ T.L, farErr T.s T.R (nsq e) ^ 2 / T.w e) * ∑ x_1 ∈ T.L, T.w x_1 * (lin D (T.X x_1) x * lin D (T.X x_1) x))
  exact mul_nonneg (by positivity) (add_nonneg (mul_nonneg (by positivity) (mul_self_nonneg _)) (mul_nonneg
    (sum_nonneg fun e he => div_nonneg (sq_nonneg _) (G.hL e he).2.le) (sum_nonneg fun e he => mul_nonneg (G.hL e he).2.le (mul_self_nonneg _))))
lemma Good.far_norm (G : T.Good t h) {a} (ha : a ∉ T.Near) :
    1 / h a * ∑ q ∈ P, T.c v0 t a q ^ 2 ≤ 1 / (T.R ^ 2) ^ 3 / T.hf * ∑ q ∈ P, T.far v0 q q := by
  simp only [mul_sum]; refine sum_le_sum fun q _ => ?_
  --> q : V;  x✝ : q ∈ P  ⊢ 1 / h a * T.c v0 t a q ^ 2 ≤ 1 / (T.R ^ 2) ^ 3 / T.hf * T.far v0 q q
  have a1 := G.far_le (D := {q}) (x := fun _ => 1) v0 ha
  --> a1 : 1 / h a * (lin {q} (T.c v0 t a) fun x => 1) ^ 2 ≤ 1 / nsq a ^ 3 / T.hf * qf {q} (T.far v0) fun x => 1
  have a2 := G.far_nonneg (D := {q}) (x := fun _ => 1) v0
  --> a2 : 0 ≤ qf {q} (T.far v0) fun x => 1
  simp only [lin, qf, sum_singleton, mul_one] at a1 a2
  --> a1 : 1 / h a * T.c v0 t a q ^ 2 ≤ 1 / nsq a ^ 3 / T.hf * T.far v0 q q;  a2 : 0 ≤ T.far v0 q q
  have := G.R0; have := G.hf0; have := (G.hN a ha).1
  --> this✝¹ : 0 < T.R;  this✝ : 0 < T.hf;  this : T.R ^ 2 ≤ nsq a
  exact a1.trans (by gcongr)
/-- The effective interaction `U` accounts for the square, and for second order in the coupling to outside the basis. -/
theorem Good.bound (G : T.Good t h) (hv : 0 ≤ v0) (hL : T.L ⊆ Λ) (hN : T.Near ⊆ Λ) (hP : P ⊆ T.Near) {κ} (hκ : 0 ≤ κ) :
    qf D (T.U v0 t P h κ) x + ∑ a ∈ Λ, x a * lin D (T.c v0 t a) x - ∑ a ∈ D, x a * lin D (T.c v0 t a) x
      + κ * ∑ a ∈ Λ \ P, 1 / h a * lin D (T.c v0 t a) x ^ 2 ≤ 1 / 2 * qf Λ (fun p r => v0 * ker 0 t (nsq (p - r))) x := by
  have a1 := (G.square (D := D) (x := x) v0 hL).resolve_right hv.not_gt
  --> a1 : ∑ a ∈ Λ, x a * lin D (T.c v0 t a) x - 1 / 2 * ∑ e ∈ T.L, lin D (T.X e) x * lin D (T.c v0 t e) x ≤ 1 / 2 * qf Λ (fun p r => v0 * ker 0 t (nsq (p - r))) x
  have a2 : ∑ a ∈ Λ \ P, 1 / h a * lin D (T.c v0 t a) x ^ 2 ≤ qf D (T.second v0 t P h) x := by
    rw [← sdiff_union_sdiff_cancel hN hP, sum_union (disjoint_left.2 (by grind)), add_comm]
    --> ⊢ ∑ x_1 ∈ T.Near \ P, 1 / h x_1 * lin D (T.c v0 t x_1) x ^ 2 + ∑ x_1 ∈ Λ \ T.Near, 1 / h x_1 * lin D (T.c v0 t x_1) x ^ 2 ≤ qf D (T.second v0 t P h) x
    unfold second; simp only [qf_mul, qf_add, qf_sum, qf_prod]
    --> ⊢ … ≤ ∑ x_1 ∈ T.Near, (if x_1 ∈ P then 0 else 1 / h x_1) * (lin D (T.c v0 t x_1) x * lin D (T.c v0 t x_1) x) + T.zeta / T.hf * qf D (T.far v0) x
    refine add_le_add (le_of_eq ?_) ((sum_le_sum fun a ha => G.far_le v0 (mem_sdiff.1 ha).2).trans ?_)
    --> ⊢ ∑ x_1 ∈ T.Near \ P, 1 / h x_1 * lin D (T.c v0 t x_1) x ^ 2 = ∑ x_1 ∈ T.Near, (if x_1 ∈ P then 0 else 1 / h x_1) * (lin D (T.c v0 t x_1) x * lin D (T.c v0 t x_1) x)
    · rw [sdiff_eq_filter, sum_filter]; /-> ⊢ (∑ a ∈ T.Near, if a ∉ P then 1 / h a * lin D (T.c v0 t a) x ^ 2 else 0) = … -/ exact sum_congr rfl fun a _ => by split_ifs <;> ring
    --> ⊢ ∑ i ∈ Λ \ T.Near, 1 / nsq i ^ 3 / T.hf * qf D (T.far v0) x ≤ T.zeta / T.hf * qf D (T.far v0) x
    · rw [← sum_mul, ← sum_div]
      --> ⊢ (∑ i ∈ Λ \ T.Near, 1 / nsq i ^ 3) / T.hf * qf D (T.far v0) x ≤ T.zeta / T.hf * qf D (T.far v0) x
      exact mul_le_mul_of_nonneg_right (div_le_div_of_nonneg_right (G.hz Λ) G.hf0.le) (G.far_nonneg v0)
  have a3 : qf D (T.c v0 t) x = ∑ a ∈ D, x a * lin D (T.c v0 t a) x := by simp only [qf, lin, mul_sum, mul_left_comm]
  unfold U; rw [qf_sub, qf_sub, qf_mul, qf_mul, qf_sum]; simp only [qf_prod]
  --> ⊢ qf D (T.c v0 t) x - 1 / 2 * ∑ x_1 ∈ T.L, lin D (T.X x_1) x * lin D (T.c v0 t x_1) x - κ * qf D (T.second v0 t P h) x + ∑ a ∈ Λ, x a * lin D (T.c v0 t a) x - ∑ a ∈ D, x a * lin D (T.c v0 t a) x + … ≤ …
  linarith [mul_le_mul_of_nonneg_left a2 hκ]
end Variant

end Gas
end

/-! # A certificate implies the bound -/
noncomputable section
namespace Gas
open Finset

structure Cert where
  (P Ks : Finset V)
  (N eps v0 t mu out share rho0 : ℝ)
  (T0 T1 : Variant)
  (α β d : V → ℝ)
  (G0 G1 : V → V → ℝ)
  (θ : V → V → V → ℝ)
namespace Cert
variable (C : Cert)
/-- The kinetic energy that an electron outside the basis has to spend. -/
def h (a : V) : ℝ := C.eps * nsq a - C.mu - C.out
def k0 : ℝ := 1 / (4 * (1 - C.share))
def k1 : ℝ := (C.N - 1) / (4 * C.share)
def long (q : V) : ℝ := C.v0 * Real.exp (-C.t * nsq q) / nsq q
def ρ (q : V) : ℝ := if nsq q = 0 then C.rho0 else √(C.long q / 2)
def χ (K : V) : ℝ := if K ∈ C.Ks then 1 else 0
abbrev c := C.T0.c C.v0 C.t
def both (K a q : V) : ℝ := C.c a q + if K - a ∈ C.P then C.c (K - a) (K - q) else 0
def rim (a : V) : ℝ := if a ∈ C.P then 0 else 1 / C.h a
def edge (K p r : V) : ℝ := ∑ b ∈ C.P, C.rim (K - b) * (C.both K (K - b) p * C.both K (K - b) r - C.c (K - b) p * C.c (K - b) r)
def charge (K b q : V) : ℝ := C.k0 * C.rim (K - b) * C.both K (K - b) q ^ 2
def pen1 (b : V) : ℝ := ∑ K ∈ C.Ks, ∑ q ∈ lens C.P K, C.charge K b q
def pen2 (b r : V) : ℝ := ∑ K ∈ C.Ks, ∑ q ∈ lens C.P K, C.charge K b q * (3 * C.χ (q + r) + 2 * C.χ (K - q + r))
def W (p q r s : V) : ℝ := W2 C.P C.α C.β C.θ p q r s + C.G0 r p * C.G0 q s + C.G1 r p * C.G1 q s + if p = r then C.pen2 p q else 0
def w (p : V) : ℝ := W1 C.P C.α C.β C.θ p + ∑ b ∈ C.P, C.G0 b p * (2 * C.ρ (b - p) + C.G0 b p) + ∑ b ∈ C.P, C.G1 b p * C.G1 b p + 3 * C.pen1 p
def Y (p r : V) : ℝ := (if p = r then C.d p else 0) - 2 * C.ρ (p - r) * C.G0 p r
abbrev U0 := C.T0.U C.v0 C.t C.P C.h C.k0
abbrev U1 := C.T1.U C.v0 C.t C.P C.h C.k1
/-- What is left of the two-body operator at total momentum `K`. -/
def slack (K p r : V) : ℝ := C.Y p r + (if K ∈ C.Ks then 0 else C.U1 p r) +
  if K - p ∈ C.P ∧ K - r ∈ C.P then (if K ∈ C.Ks then C.U0 p r - C.k0 * C.edge K p r else 0) - C.W p (K - p) r (K - r) else 0
structure Good (E : ℝ) : Prop where
  N1 : 1 < C.N
  v : 0 ≤ C.v0
  s0 : 0 < C.share
  s1 : C.share < 1
  h0 : ∀ a ∉ C.P, 0 < C.h a
  g0 : C.T0.Good C.t C.h
  g1 : C.T1.Good C.t C.h
  p0 : C.P ⊆ C.T0.Near
  p1 : C.P ⊆ C.T1.Near
  one : ∀ p ∈ C.P, (C.N - 1) * C.d p + C.w p ≤ C.eps * nsq p - C.mu
  outside : ∀ b ∉ C.P, (5 * C.N - 2) * C.k0 * ∑ K ∈ C.Ks, C.rim (K - b) * ∑ q ∈ C.P, C.c (K - b) q ^ 2 ≤ C.out
  two : ∀ K (s : ℝ) (x : V → ℝ), s = 1 ∨ s = -1 → (∀ p, x (K - p) = s * x p) → 0 ≤ qf C.P (C.slack K) x
  zero : ∀ Q : Finset V, E ≤ C.mu * C.N - 2 * ∑ b ∈ C.P, C.β b * C.β b - C.rho0 ^ 2 * C.N ^ 2 - C.v0 * C.t * C.N * (C.N - 1) / 2 - C.N / 2 * ∑ q ∈ Q, C.long q
variable {C} {E : ℝ} {Λ Q : Finset V} {ψ : Fock}

def tr (D : Finset V) (A G : V → V → ℝ) : ℝ := ∑ p ∈ D, ∑ r ∈ D, A p r * G p r
def spent (C : Cert) (K a : V) (G : V → V → ℝ) : ℝ :=
  ∑ q ∈ lens C.P K, C.both K a q * G a q + C.k0 * (1 / C.h a) * tr (lens C.P K) (fun p r => C.both K a p * C.both K a r) G
def pair (C : Cert) (Λ : Finset V) (K : V) (G : V → V → ℝ) : ℝ :=
  1 / 2 * tr Λ (fun p r => C.v0 * ker 0 C.t (nsq (p - r))) G + tr C.P C.Y G - tr (lens C.P K) (fun p r => C.W p (K - p) r (K - r)) G
    + ∑ a ∈ Λ \ C.P, C.share * C.h a / (C.N - 1) * G a a - C.χ K * ∑ a ∈ Λ \ C.P, C.spent K a G
def needed (C : Cert) : Finset V := {0} ∪ C.P ∪ C.Ks ∪ C.T0.L ∪ C.T0.Near ∪ C.T1.L ∪ C.T1.Near ∪ image₂ (· - ·) C.Ks C.P
lemma Good.k0 (G : C.Good E) : 0 < C.k0 := by have := sub_pos.2 G.s1; unfold Cert.k0; /-> this : 0 < 1 - C.share  ⊢ 0 < 1 / (4 * (1 - C.share)) -/ positivity
lemma Good.pair_nonneg (G : C.Good E) (hΛ : C.needed ⊆ Λ) (S : State C.N Λ ψ) (K) : 0 ≤ C.pair Λ K (Gam ψ K) := by
  simp only [needed, union_subset_iff] at hΛ
  --> hΛ : (((((({0} ⊆ Λ ∧ C.P ⊆ Λ) ∧ C.Ks ⊆ Λ) ∧ C.T0.L ⊆ Λ) ∧ C.T0.Near ⊆ Λ) ∧ C.T1.L ⊆ Λ) ∧ C.T1.Near ⊆ Λ) ∧ image₂ (fun x1 x2 => x1 - x2) C.Ks C.P ⊆ Λ
  obtain ⟨⟨⟨⟨⟨⟨⟨-, hP⟩, -⟩, L0⟩, N0⟩, L1⟩, N1⟩, hK⟩ := hΛ
  --> hK : image₂ (fun x1 x2 => x1 - x2) C.Ks C.P ⊆ Λ;  N1 : C.T1.Near ⊆ Λ;  L1 : C.T1.L ⊆ Λ
  --> N0 : C.T0.Near ⊆ Λ;  L0 : C.T0.L ⊆ Λ;  hP : C.P ⊆ Λ
  have n1 := sub_pos.2 G.N1; have s0 := G.s0
  --> n1 : 0 < C.N - 1;  s0 : 0 < C.share
  refine S.lift K _ (fun A B => by simp only [pair, spent, tr, Pi.add_apply, mul_add, sum_add_distrib]; ring) fun s x hs hx => ?_
  --> s : ℝ;  x : V → ℝ;  hs : s = 1 ∨ s = -1;  hx : ∀ (p : V), x (K - p) = s * x p
  --> ⊢ 0 ≤ C.pair Λ K fun p r => x p * x r
  have Z := G.two K s x hs hx
  --> Z : 0 ≤ qf C.P (C.slack K) x
  have ql (A : V → V → ℝ) : qf C.P (fun p r => if K - p ∈ C.P ∧ K - r ∈ C.P then A p r else 0) x = qf (lens C.P K) A x := by
    simp [qf, lens, sum_filter, ite_and]
  have tq D A : tr D A (fun p r => x p * x r) = qf D A x := rfl
  unfold slack at Z; simp only [qf_add, ql, qf_sub] at Z
  --> Z : 0 ≤ qf C.P C.Y x + qf C.P (fun p r => if K ∈ C.Ks then 0 else C.U1 p r) x + (qf (lens C.P K) (fun p r => if K ∈ C.Ks then C.U0 p r - C.k0 * C.edge K p r else 0) x - qf (lens C.P K) (fun p r => C.W p (K - p) r (K - r)) x)
  simp only [pair, spent, tq, χ]
  --> ⊢ 0 ≤ 1 / 2 * qf Λ (fun p r => C.v0 * ker 0 C.t (nsq (p - r))) x + qf C.P C.Y x - qf (lens C.P K) (fun p r => C.W p (K - p) r (K - r)) x + ∑ x_1 ∈ Λ \ C.P, C.share * C.h x_1 / (C.N - 1) * (x x_1 * x x_1) - (if K ∈ C.Ks then 1 else 0) * ∑ a ∈ Λ \ C.P, (∑ x_1 ∈ lens C.P K, C.both K a x_1 * (x a * x x_1) + C.k0 * (1 / C.h a) * qf (lens C.P K) (fun p r => C.both K a p * C.both K a r) x)
  by_cases k : K ∈ C.Ks <;> simp only [k, if_true, if_false, qf_zero, qf_sub, qf_mul C.k0, qf_prod, zero_mul, one_mul] at Z ⊢
  --> k : K ∈ C.Ks
  --> Z : 0 ≤ qf C.P C.Y x + 0 + (qf (lens C.P K) C.U0 x - C.k0 * qf (lens C.P K) (C.edge K) x - …)
  --> ⊢ 0 ≤ … - ∑ x_1 ∈ Λ \ C.P, (∑ x_2 ∈ lens C.P K, C.both K x_1 x_2 * (x x_1 * x x_2) + C.k0 * (1 / C.h x_1) * (lin (lens C.P K) (C.both K x_1) x * lin (lens C.P K) (C.both K x_1) x))
  · have B := G.g0.bound (D := lens C.P K) (x := x) C.v0 G.v L0 N0 G.p0 G.k0.le
    --> B : qf (lens C.P K) (C.T0.U C.v0 C.t C.P C.h C.k0) x + ∑ a ∈ Λ, x a * lin (lens C.P K) (C.T0.c C.v0 C.t a) x - ∑ a ∈ lens C.P K, x a * lin (lens C.P K) (C.T0.c C.v0 C.t a) x + C.k0 * ∑ a ∈ Λ \ C.P, 1 / C.h a * lin (lens C.P K) (C.T0.c C.v0 C.t a) x ^ 2 ≤ 1 / 2 * qf Λ (fun p r => C.v0 * ker 0 C.t (nsq (p - r))) x
    have pos : 0 ≤ ∑ a ∈ Λ \ C.P, C.share * C.h a / (C.N - 1) * (x a * x a) :=
      sum_nonneg fun a ha => mul_nonneg (by have := G.h0 a (mem_sdiff.1 ha).2; positivity) (mul_self_nonneg _)
    let l a := lin (lens C.P K) (C.c a) x
    let m a := lin (lens C.P K) (C.both K a) x
    have ml a : m a = l a + if K - a ∈ C.P then s * l (K - a) else 0 := by
      simp only [m, l, lin, both, add_mul, sum_add_distrib]; congr 1
      --> ⊢ ∑ x_1 ∈ lens C.P K, (if K - a ∈ C.P then C.c (K - a) (K - x_1) else 0) * x x_1 = if K - a ∈ C.P then s * ∑ q ∈ lens C.P K, C.c (K - a) q * x q else 0
      split_ifs
      --> h✝ : K - a ∈ C.P
      --> ⊢ ∑ x_1 ∈ lens C.P K, C.c (K - a) (K - x_1) * x x_1 = s * ∑ q ∈ lens C.P K, C.c (K - a) q * x q
      · rw [mul_sum]
        --> ⊢ ∑ x_1 ∈ lens C.P K, C.c (K - a) (K - x_1) * x x_1 = ∑ i ∈ lens C.P K, s * (C.c (K - a) i * x i)
        refine sum_equiv (Equiv.subLeft K) (by simp [lens, and_comm]) fun q _ => ?_
        --> q : V;  x✝ : q ∈ lens C.P K
        --> ⊢ C.c (K - a) (K - q) * x q = s * (C.c (K - a) ((Equiv.subLeft K) q) * x ((Equiv.subLeft K) q))
        rw [Equiv.subLeft_apply, hx]; /-> ⊢ C.c (K - a) (K - q) * x q = s * (C.c (K - a) (K - q) * (s * x q)) -/ rcases hs with rfl | rfl <;> ring
      --> h✝ : K - a ∉ C.P  ⊢ ∑ x_1 ∈ lens C.P K, 0 * x x_1 = 0
      · simp
    have flip (f : V → ℝ) (hf : ∀ a, K - a ∉ C.P → f a = 0) : ∑ a ∈ Λ \ C.P, f a = ∑ b ∈ C.P, if K - b ∈ C.P then 0 else f (K - b) := by
      simp only [sum_ite, sum_const_zero, zero_add]; symm
      --> ⊢ ∑ x ∈ C.P with K - x ∉ C.P, f (K - x) = ∑ a ∈ Λ \ C.P, f a
      refine sum_of_injOn (K - ·) sub_right_injective.injOn (fun b hb => ?_) (fun a ha h => hf a fun e => h ⟨K - a, ?_, by simp⟩) fun _ _ => rfl
      --> b : V;  hb : b ∈ ↑({x ∈ C.P | K - x ∉ C.P})  ⊢ (fun x => K - x) b ∈ ↑(Λ \ C.P)
      · exact mem_sdiff.2 ⟨hK (mem_image₂_of_mem k (mem_filter.1 hb).1), (mem_filter.1 hb).2⟩
      --> a : V;  ha : a ∈ Λ \ C.P;  h : a ∉ (fun x => K - x) '' ↑({x ∈ C.P | K - x ∉ C.P});  e : K - a ∈ C.P
      --> ⊢ K - a ∈ ↑({x ∈ C.P | K - x ∉ C.P})
      · simpa [e] using (mem_sdiff.1 ha).2
    have e : ∑ a ∈ Λ \ C.P, (x a * m a + C.k0 * (1 / C.h a) * (m a * m a) - x a * l a - C.k0 * (1 / C.h a * l a ^ 2)) =
        ∑ a ∈ C.P, x a * l a - ∑ a ∈ lens C.P K, x a * l a + C.k0 * qf (lens C.P K) (C.edge K) x := by
      rw [flip _ fun a h => by simp only [ml, if_neg h]; /-> a : V;  h : K - a ∉ C.P  ⊢ x a * (l a + 0) + C.k0 * (1 / C.h a) * ((l a + 0) * (l a + 0)) - x a * l a - C.k0 * (1 / C.h a * l a ^ 2) = 0 -/ ring]
      --> ⊢ (∑ b ∈ C.P, if K - b ∈ C.P then 0 else x (K - b) * m (K - b) + C.k0 * (1 / C.h (K - b)) * (m (K - b) * m (K - b)) - x (K - b) * l (K - b) - C.k0 * (1 / C.h (K - b) * l (K - b) ^ 2)) = …
      have : qf (lens C.P K) (C.edge K) x = ∑ b ∈ C.P, C.rim (K - b) * (m (K - b) * m (K - b) - l (K - b) * l (K - b)) := by
        unfold edge; /-> ⊢ qf (lens C.P K) (fun p r => ∑ b ∈ C.P, C.rim (K - b) * (C.both K (K - b) p * C.both K (K - b) r - C.c (K - b) p * C.c (K - b) r)) x = … -/ simp only [qf_sum, qf_mul, qf_sub, qf_prod, m, l]
      rw [this, lens, sum_filter, mul_sum, ← sum_sub_distrib, ← sum_add_distrib]
      --> ⊢ … = ∑ x_1 ∈ C.P, ((x x_1 * l x_1 - if K - x_1 ∈ C.P then x x_1 * l x_1 else 0) + C.k0 * (C.rim (K - x_1) * (m (K - x_1) * m (K - x_1) - l (K - x_1) * l (K - x_1))))
      refine sum_congr rfl fun b hb => ?_
      --> b : V;  hb : b ∈ C.P
      --> ⊢ (if K - b ∈ C.P then 0 else …) = (x b * l b - if K - b ∈ C.P then x b * l b else 0) + C.k0 * (C.rim (K - b) * (m (K - b) * m (K - b) - l (K - b) * l (K - b)))
      simp only [rim, ml, sub_sub_cancel, if_pos hb, hx]
      --> ⊢ (if K - b ∈ C.P then 0 else s * x b * (l (K - b) + s * l b) + C.k0 * (1 / C.h (K - b)) * ((l (K - b) + s * l b) * (l (K - b) + s * l b)) - s * x b * l (K - b) - …) = … + C.k0 * ((if K - b ∈ C.P then 0 else 1 / C.h (K - b)) * ((l (K - b) + s * l b) * (l (K - b) + s * l b) - l (K - b) * l (K - b)))
      split_ifs <;> rcases hs with rfl | rfl <;> ring
    have e2 a : ∑ q ∈ lens C.P K, C.both K a q * (x a * x q) = x a * m a := by simp only [m, lin, mul_sum, mul_left_comm]
    rw [sum_sub_distrib, sum_sub_distrib, ← mul_sum, sum_sdiff_eq_sub hP (f := fun a => x a * l a)] at e
    --> e : ∑ x_1 ∈ Λ \ C.P, (x x_1 * m x_1 + C.k0 * (1 / C.h x_1) * (m x_1 * m x_1)) - (∑ x_1 ∈ Λ, x x_1 * l x_1 - ∑ x_1 ∈ C.P, x x_1 * l x_1) - C.k0 * ∑ i ∈ Λ \ C.P, 1 / C.h i * l i ^ 2 = …
    simp only [e2]; simp only [m, l] at e ⊢
    --> ⊢ 0 ≤ … - ∑ x_1 ∈ Λ \ C.P, (x x_1 * lin (lens C.P K) (C.both K x_1) x + …)
    linarith
  --> k : K ∉ C.Ks;  Z : 0 ≤ qf C.P C.Y x + qf C.P (fun p r => C.U1 p r) x + (0 - …)
  --> ⊢ 0 ≤ 1 / 2 * qf Λ (fun p r => C.v0 * ker 0 C.t (nsq (p - r))) x + qf C.P C.Y x - qf (lens C.P K) (fun p r => C.W p (K - p) r (K - r)) x + ∑ x_1 ∈ Λ \ C.P, C.share * C.h x_1 / (C.N - 1) * (x x_1 * x x_1) - 0
  · have k1 : 0 < C.k1 := by unfold k1; /-> ⊢ 0 < (C.N - 1) / (4 * C.share) -/ positivity
    have B := G.g1.bound (D := C.P) (x := x) C.v0 G.v L1 N1 G.p1 k1.le
    --> B : qf C.P (C.T1.U C.v0 C.t C.P C.h C.k1) x + ∑ a ∈ Λ, x a * lin C.P (C.T1.c C.v0 C.t a) x - ∑ a ∈ C.P, x a * lin C.P (C.T1.c C.v0 C.t a) x + C.k1 * ∑ a ∈ Λ \ C.P, 1 / C.h a * lin C.P (C.T1.c C.v0 C.t a) x ^ 2 ≤ 1 / 2 * qf Λ (fun p r => C.v0 * ker 0 C.t (nsq (p - r))) x
    have : 0 ≤ ∑ a ∈ Λ \ C.P, (C.share * C.h a / (C.N - 1) * (x a * x a) + x a * lin C.P (C.T1.c C.v0 C.t a) x + C.k1 * (1 / C.h a * lin C.P (C.T1.c C.v0 C.t a) x ^ 2)) := by
      refine sum_nonneg fun a ha => ?_
      --> a : V;  ha : a ∈ Λ \ C.P
      --> ⊢ 0 ≤ C.share * C.h a / (C.N - 1) * (x a * x a) + x a * lin C.P (C.T1.c C.v0 C.t a) x + C.k1 * (1 / C.h a * lin C.P (C.T1.c C.v0 C.t a) x ^ 2)
      have := G.h0 a (mem_sdiff.1 ha).2
      --> this : 0 < C.h a
      generalize lin C.P (C.T1.c C.v0 C.t a) x = y
      --> y : ℝ  ⊢ 0 ≤ C.share * C.h a / (C.N - 1) * (x a * x a) + x a * y + C.k1 * (1 / C.h a * y ^ 2)
      refine (by positivity : 0 ≤ C.k1 / C.h a * (y + C.h a / (2 * C.k1) * x a) ^ 2).trans_eq ?_
      --> ⊢ C.k1 / C.h a * (y + C.h a / (2 * C.k1) * x a) ^ 2 = …
      unfold Cert.k1; field_simp; /-> ⊢ ((C.N - 1) * y * 2 + 4 * C.share * C.h a * x a) ^ 2 = 2 ^ 2 * (4 * C.share * C.h a * x a * (C.share * C.h a * x a + (C.N - 1) * y) + (C.N - 1) ^ 2 * y ^ 2) -/ ring
    rw [sum_add_distrib, sum_add_distrib, ← mul_sum, sum_sdiff_eq_sub hP (f := fun a => x a * _)] at this
    --> this : 0 ≤ ∑ x_1 ∈ Λ \ C.P, C.share * C.h x_1 / (C.N - 1) * (x x_1 * x x_1) + (∑ x_1 ∈ Λ, x x_1 * lin C.P (C.T1.c C.v0 C.t x_1) x - ∑ x_1 ∈ C.P, x x_1 * lin C.P (C.T1.c C.v0 C.t x_1) x) + C.k1 * ∑ i ∈ Λ \ C.P, 1 / C.h i * lin C.P (C.T1.c C.v0 C.t i) x ^ 2
    linarith

lemma Good.spent_le (G : C.Good E) (hΛ : C.needed ⊆ Λ) (hQ : Wide Λ Q) (S : State C.N Λ ψ) :
    0 ≤ ∑ a ∈ Λ \ C.P, (1 - C.share) * C.h a * occ ψ a + ∑ K ∈ Q, C.χ K * ∑ a ∈ Λ \ C.P, C.spent K a (Gam ψ K)
      + (∑ b ∈ C.P, 3 * C.pen1 b * occ ψ b + quad ψ C.P (fun p q r s => if p = r then C.pen2 p q else 0) + ∑ b ∈ Λ \ C.P, C.out * occ ψ b) := by
  simp only [needed, union_subset_iff] at hΛ
  --> hΛ : (((((({0} ⊆ Λ ∧ C.P ⊆ Λ) ∧ C.Ks ⊆ Λ) ∧ C.T0.L ⊆ Λ) ∧ C.T0.Near ⊆ Λ) ∧ C.T1.L ⊆ Λ) ∧ C.T1.Near ⊆ Λ) ∧ image₂ (fun x1 x2 => x1 - x2) C.Ks C.P ⊆ Λ
  obtain ⟨⟨⟨⟨⟨⟨⟨h0, hP⟩, hK⟩, -⟩, -⟩, -⟩, -⟩, -⟩ := hΛ
  --> hK : C.Ks ⊆ Λ;  h0 : {0} ⊆ Λ;  hP : C.P ⊆ Λ
  have KQ : C.Ks ⊆ Q := fun K h => by simpa using (hQ K (hK h) 0 (by simpa using h0)).1
  have k0 := G.k0
  --> k0 : 0 < C.k0
  have χs (f : V → ℝ) : ∑ K ∈ Q, C.χ K * f K = ∑ K ∈ C.Ks, f K := by simp [χ, inter_eq_right.2 KQ]
  let X K b q := 3 * occ ψ b + ∑ r ∈ C.P, (3 * C.χ (q + r) + 2 * C.χ (K - q + r)) * g2 ψ b r b r
  let F K b := ∑ q ∈ lens C.P K, C.charge K b q * X K b q
  have χ0 K : 0 ≤ C.χ K ∧ C.χ K ≤ 1 := by unfold χ; /-> ⊢ (0 ≤ if K ∈ C.Ks then 1 else 0) ∧ (if K ∈ C.Ks then 1 else 0) ≤ 1 -/ split_ifs <;> norm_num
  have r0 a : 0 ≤ C.rim a := by unfold rim; split_ifs with h; /-> h : a ∈ C.P  ⊢ 0 ≤ 0 -/ exacts [le_rfl, (one_div_pos.2 (G.h0 a h)).le]
  have c0 K b q : 0 ≤ C.charge K b q := by have := r0 (K - b); unfold charge; /-> this : 0 ≤ C.rim (K - b)  ⊢ 0 ≤ C.k0 * C.rim (K - b) * C.both K (K - b) q ^ 2 -/ positivity
  have F0 K b : 0 ≤ F K b := sum_nonneg fun q _ => mul_nonneg (c0 _ _ _) (add_nonneg (by linarith [occ_nonneg ψ b])
    (sum_nonneg fun r _ => mul_nonneg (by linarith [χ0 (q + r), χ0 (K - q + r)]) (g2_nonneg _ _ _)))
  have a1 a (ha : a ∈ Λ \ C.P) : 0 ≤ (1 - C.share) * C.h a * occ ψ a + ∑ K ∈ C.Ks, (C.spent K a (Gam ψ K) + F K (K - a)) := by
    have h := G.h0 a (mem_sdiff.1 ha).2
    --> h : 0 < C.h a
    have O := outer ψ C.P a (C.h a / (2 * C.k0)) (fun p q => C.χ (p + q) * C.both (p + q) a p) C.χ (fun p q => by unfold χ; /-> p q : V  ⊢ (if p + q ∈ C.Ks then 1 else 0) = 1 ∨ (if p + q ∈ C.Ks then 1 else 0) = 0 ∧ (if p + q ∈ C.Ks then 1 else 0) * C.both (p + q) a p = 0 -/ split_ifs <;> simp)
    rw [sum_pairs (hQ.mono hP), sum_pairs (hQ.mono hP), quad_lens (hQ.mono hP)] at O
    refine (mul_nonneg (by positivity : 0 ≤ C.k0 / C.h a) O).trans_eq ?_
    rw [← χs, add_assoc, add_assoc, mul_add, mul_sum Q, ← sum_add_distrib, ← sum_add_distrib, mul_sum Q]; congr 1
    --> ⊢ C.k0 / C.h a * (C.h a / (2 * C.k0) * (C.h a / (2 * C.k0)) * occ ψ a) = (1 - C.share) * C.h a * occ ψ a
    · have := sub_pos.2 G.s1; unfold Cert.k0; field_simp; /-> this : 0 < 1 - C.share  ⊢ 4 * occ ψ a = 2 ^ 2 * occ ψ a -/ ring
    refine sum_congr rfl fun K _ => ?_
    --> K : V;  x✝ : K ∈ Q  ⊢ (long)
    simp only [add_sub_cancel]
    --> ⊢ C.k0 / C.h a * (2 * (C.h a / (2 * C.k0)) * ∑ x ∈ lens C.P K, C.χ K * C.both K a x * g2 ψ a (K - a) x (K - x) + (∑ x ∈ lens C.P K, ∑ x_1 ∈ lens C.P K, C.χ K * C.both K a x * (C.χ K * C.both K a x_1) * Gam ψ K x x_1 + ∑ x ∈ lens C.P K, (C.χ K * C.both K a x) ^ 2 * (3 * occ ψ (K - a) + ∑ x_1 ∈ C.P, (3 * C.χ (x + x_1) + 2 * C.χ (K - x + x_1)) * g2 ψ (K - a) x_1 (K - a) x_1))) = C.χ K * …
    by_cases k : K ∈ C.Ks
    --> k : K ∈ C.Ks
    · simp only [show C.χ K = 1 from if_pos k, one_mul, spent, tr, F, charge, sub_sub_cancel, rim, if_neg (mem_sdiff.1 ha).2, mul_assoc (C.k0 * _), ← mul_sum _ _ (C.k0 * _), X, Gam]
      field_simp; ring
    --> k : K ∉ C.Ks
    · simp [show C.χ K = 0 from if_neg k]
  have a2 := sum_nonneg a1
  --> a2 : 0 ≤ ∑ i ∈ Λ \ C.P, ((1 - C.share) * C.h i * occ ψ i + ∑ K ∈ C.Ks, (C.spent K i (Gam ψ K) + F K (K - i)))
  rw [sum_add_distrib, sum_comm] at a2; simp only [sum_add_distrib] at a2
  --> a2 : 0 ≤ ∑ x ∈ Λ \ C.P, (1 - C.share) * C.h x * occ ψ x + (∑ x ∈ C.Ks, ∑ x_1 ∈ Λ \ C.P, C.spent x x_1 (Gam ψ x) + ∑ x ∈ C.Ks, ∑ x_1 ∈ Λ \ C.P, F x (x - x_1))
  have a3 : ∑ K ∈ C.Ks, ∑ a ∈ Λ \ C.P, F K (K - a) ≤ ∑ b ∈ Λ, ∑ K ∈ C.Ks, F K b := by
    rw [sum_comm (s := Λ)]; refine sum_le_sum fun K _ => ?_
    --> K : V;  x✝ : K ∈ C.Ks  ⊢ ∑ a ∈ Λ \ C.P, F K (K - a) ≤ ∑ x ∈ Λ, F K x
    rw [← sum_image (g := (K - ·)) (f := F K) sub_right_injective.injOn]
    --> ⊢ ∑ x ∈ image (fun x => K - x) (Λ \ C.P), F K x ≤ ∑ x ∈ Λ, F K x
    refine (sum_le_sum_of_subset_of_nonneg (subset_union_right (s₁ := Λ)) fun _ _ _ => F0 _ _).trans_eq (sum_subset subset_union_left fun b _ hb => ?_).symm
    --> b : V;  x✝ : b ∈ Λ ∪ image (fun x => K - x) (Λ \ C.P);  hb : b ∉ Λ  ⊢ F K b = 0
    simp [F, X, S.occ_out hb, S.g2_out hb]
  have a4 : ∑ b ∈ Λ \ C.P, ∑ K ∈ C.Ks, F K b ≤ ∑ b ∈ Λ \ C.P, C.out * occ ψ b := by
    refine sum_le_sum fun b hb => le_trans ?_ (mul_le_mul_of_nonneg_right (G.outside b (mem_sdiff.1 hb).2) (occ_nonneg _ _))
    --> b : V;  hb : b ∈ Λ \ C.P
    --> ⊢ ∑ K ∈ C.Ks, F K b ≤ ((5 * C.N - 2) * C.k0 * ∑ K ∈ C.Ks, C.rim (K - b) * ∑ q ∈ C.P, C.c (K - b) q ^ 2) * occ ψ b
    simp only [mul_sum, sum_mul]; refine sum_le_sum fun K _ => ?_
    --> K : V;  x✝ : K ∈ C.Ks
    --> ⊢ F K b ≤ ∑ i ∈ C.P, (5 * C.N - 2) * C.k0 * (C.rim (K - b) * C.c (K - b) i ^ 2) * occ ψ b
    have x q : X K b q ≤ (5 * C.N - 2) * occ ψ b := by
      have : ∑ r ∈ C.P, (3 * C.χ (q + r) + 2 * C.χ (K - q + r)) * g2 ψ b r b r ≤ ∑ r ∈ C.P, 5 * g2 ψ b r b r :=
        sum_le_sum fun r _ => mul_le_mul_of_nonneg_right (by linarith [χ0 (q + r), χ0 (K - q + r)]) (g2_nonneg _ _ _)
      rw [← mul_sum] at this; simp only [X]; /-> this : ∑ r ∈ C.P, (3 * C.χ (q + r) + 2 * C.χ (K - q + r)) * g2 ψ b r b r ≤ 5 * ∑ i ∈ C.P, g2 ψ b i b i  ⊢ 3 * occ ψ b + ∑ r ∈ C.P, (3 * C.χ (q + r) + 2 * C.χ (K - q + r)) * g2 ψ b r b r ≤ (5 * C.N - 2) * occ ψ b -/ linarith [S.partners hQ hP b]
    refine (sum_le_sum fun q _ => mul_le_mul_of_nonneg_left (x q) (c0 K b q)).trans
      ((sum_le_sum_of_subset_of_nonneg (filter_subset _ _) fun q _ _ => mul_nonneg (c0 _ _ _) (mul_nonneg (by linarith [G.N1]) (occ_nonneg _ _))).trans_eq ?_)
    --> ⊢ ∑ i ∈ C.P, C.charge K b i * ((5 * C.N - 2) * occ ψ b) = …
    refine sum_congr rfl fun q _ => ?_
    --> q : V;  x✝ : q ∈ C.P
    --> ⊢ C.charge K b q * ((5 * C.N - 2) * occ ψ b) = (5 * C.N - 2) * C.k0 * (C.rim (K - b) * C.c (K - b) q ^ 2) * occ ψ b
    simp only [charge, both, sub_sub_cancel, if_neg (mem_sdiff.1 hb).2]; /-> ⊢ C.k0 * C.rim (K - b) * (C.c (K - b) q + 0) ^ 2 * ((5 * C.N - 2) * occ ψ b) = … -/ ring
  have a5 : ∑ b ∈ C.P, ∑ K ∈ C.Ks, F K b = ∑ b ∈ C.P, 3 * C.pen1 b * occ ψ b + quad ψ C.P fun p q r s => if p = r then C.pen2 p q else 0 := by
    rw [quad, ← sum_add_distrib]; refine sum_congr rfl fun b hb => ?_
    --> b : V;  hb : b ∈ C.P
    --> ⊢ ∑ K ∈ C.Ks, F K b = 3 * C.pen1 b * occ ψ b + ∑ q ∈ C.P, ∑ r ∈ C.P, ∑ s ∈ C.P, (dl (b + q) (r + s) * if b = r then C.pen2 b q else 0) * g2 ψ b q r s
    simp only [F, X, mul_add, sum_add_distrib]; congr 1
    --> ⊢ ∑ x ∈ C.Ks, ∑ x_1 ∈ lens C.P x, C.charge x b x_1 * (3 * occ ψ b) = 3 * C.pen1 b * occ ψ b
    · simp only [pen1, ← sum_mul]; /-> ⊢ (∑ i ∈ C.Ks, ∑ i_1 ∈ lens C.P i, C.charge i b i_1) * (3 * occ ψ b) = (3 * ∑ K ∈ C.Ks, ∑ q ∈ lens C.P K, C.charge K b q) * occ ψ b -/ ring
    --> ⊢ ∑ x ∈ C.Ks, ∑ x_1 ∈ lens C.P x, C.charge x b x_1 * ∑ r ∈ C.P, (3 * C.χ (x_1 + r) + 2 * C.χ (x - x_1 + r)) * g2 ψ b r b r = …
    · trans ∑ r ∈ C.P, C.pen2 b r * g2 ψ b r b r
      --> ⊢ … = ∑ r ∈ C.P, C.pen2 b r * g2 ψ b r b r
      · simp only [pen2, sum_mul, mul_sum, mul_assoc]; rw [sum_comm (s := C.P)]; /-> ⊢ ∑ x ∈ C.Ks, ∑ x_1 ∈ lens C.P x, ∑ i ∈ C.P, C.charge x b x_1 * ((3 * C.χ (x_1 + i) + 2 * C.χ (x - x_1 + i)) * g2 ψ b i b i) = ∑ y ∈ C.Ks, ∑ x ∈ C.P, ∑ x_1 ∈ lens C.P y, C.charge y b x_1 * ((3 * C.χ (x_1 + x) + 2 * C.χ (y - x_1 + x)) * g2 ψ b x b x) -/ exact sum_congr rfl fun _ _ => sum_comm
      --> ⊢ ∑ r ∈ C.P, C.pen2 b r * g2 ψ b r b r = …
      · exact sum_congr rfl fun r hr => by simp [dl, hb, hr]
  rw [← sum_sdiff hP] at a3; rw [χs]
  --> a3 : ∑ K ∈ C.Ks, ∑ a ∈ Λ \ C.P, F K (K - a) ≤ ∑ x ∈ Λ \ C.P, ∑ K ∈ C.Ks, F K x + ∑ x ∈ C.P, ∑ K ∈ C.Ks, F K x
  --> ⊢ 0 ≤ … + ∑ K ∈ C.Ks, … + …
  linarith

theorem Good.bound (G : C.Good E) : FockBound C.N C.eps C.v0 E := by
  refine ⟨C.needed, fun Λ Q ψ hΛ (hQ : Wide Λ Q) S => ?_⟩
  --> Λ Q : Finset V;  ψ : Fock;  hΛ : C.needed ⊆ Λ;  hQ : Wide Λ Q;  S : State C.N Λ ψ
  --> ⊢ E * (ip ψ) ψ ≤ C.eps * ∑ p ∈ Λ, nsq p * occ ψ p + ∑ q ∈ Q, C.v0 / nsq q * (((ip (dens Λ ψ q)) (dens Λ ψ q) - C.N * (ip ψ) ψ) / 2)
  have hP : C.P ⊆ Λ := fun p hp => hΛ (by simp [needed, hp])
  have z : (0 : V) ∈ Λ := hΛ (by simp [needed])
  have Q0 : (0 : V) ∈ Q := by simpa using (hQ 0 z 0 z).1
  have b1 := sum_nonneg (s := Q) fun K _ => G.pair_nonneg hΛ S K
  --> b1 : 0 ≤ ∑ i ∈ Q, C.pair Λ i (Gam ψ i)
  have b2 := G.spent_le hΛ hQ S
  --> b2 : 0 ≤ ∑ a ∈ Λ \ C.P, (1 - C.share) * C.h a * occ ψ a + ∑ K ∈ Q, C.χ K * ∑ a ∈ Λ \ C.P, C.spent K a (Gam ψ K) + ((∑ b ∈ C.P, 3 * C.pen1 b * occ ψ b + quad ψ C.P fun p q r s => if p = r then C.pen2 p q else 0) + ∑ b ∈ Λ \ C.P, C.out * occ ψ b)
  have b3 := t2 ψ C.P C.α C.β C.θ
  --> b3 : 0 ≤ (2 * ∑ b ∈ C.P, C.β b * C.β b) * (ip ψ) ψ + ∑ b ∈ C.P, W1 C.P C.α C.β C.θ b * occ ψ b + quad ψ C.P (W2 C.P C.α C.β C.θ)
  have b4 := S.density hQ hP C.ρ C.G0
  --> b4 : 0 ≤ ∑ q ∈ Q, C.ρ q * C.ρ q * (ip (dens Λ ψ q)) (dens Λ ψ q) + ∑ p ∈ C.P, (∑ b ∈ C.P, C.G0 b p * (2 * C.ρ (b - p) + C.G0 b p)) * occ ψ p + ∑ b ∈ C.P, ∑ p ∈ C.P, 2 * C.ρ (b - p) * C.G0 b p * hh ψ Q b p + quad ψ C.P fun p q r s => C.G0 r p * C.G0 q s
  have b5 := S.density hQ hP (fun _ => 0) C.G1
  --> b5 : 0 ≤ ∑ q ∈ Q, 0 * 0 * (ip (dens Λ ψ q)) (dens Λ ψ q) + ∑ p ∈ C.P, (∑ b ∈ C.P, C.G1 b p * (2 * 0 + C.G1 b p)) * occ ψ p + ∑ b ∈ C.P, ∑ p ∈ C.P, 2 * 0 * C.G1 b p * hh ψ Q b p + quad ψ C.P fun p q r s => C.G1 r p * C.G1 q s
  have b6 := sum_le_sum fun p hp => mul_le_mul_of_nonneg_right (G.one p hp) (occ_nonneg ψ p)
  --> b6 : ∑ i ∈ C.P, ((C.N - 1) * C.d i + C.w i) * occ ψ i ≤ ∑ i ∈ C.P, (C.eps * nsq i - C.mu) * occ ψ i
  have b7 := mul_le_mul_of_nonneg_right (G.zero Q) (ip_nonneg ψ)
  --> b7 : E * (ip ψ) ψ ≤ (C.mu * C.N - 2 * ∑ b ∈ C.P, C.β b * C.β b - C.rho0 ^ 2 * C.N ^ 2 - C.v0 * C.t * C.N * (C.N - 1) / 2 - C.N / 2 * ∑ q ∈ Q, C.long q) * (ip ψ) ψ
  simp only [mul_zero, zero_mul, sum_const_zero, zero_add, add_zero] at b5
  --> b5 : 0 ≤ ∑ x ∈ C.P, (∑ x_1 ∈ C.P, C.G1 x_1 x * C.G1 x_1 x) * occ ψ x + …
  have e1 : ∑ K ∈ Q, tr (lens C.P K) (fun p r => C.W p (K - p) r (K - r)) (Gam ψ K) = quad ψ C.P C.W := (quad_lens (hQ.mono hP) _).symm
  have e2 : ∑ K ∈ Q, tr C.P C.Y (Gam ψ K) = ∑ p ∈ C.P, (C.N - 1) * C.d p * occ ψ p - ∑ b ∈ C.P, ∑ p ∈ C.P, 2 * C.ρ (b - p) * C.G0 b p * hh ψ Q b p := by
    unfold tr; rw [sum_comm, ← sum_sub_distrib]; refine sum_congr rfl fun p hp => ?_
    --> p : V;  hp : p ∈ C.P
    --> ⊢ ∑ x ∈ Q, ∑ r ∈ C.P, C.Y p r * Gam ψ x p r = (C.N - 1) * C.d p * occ ψ p - ∑ p_1 ∈ C.P, 2 * C.ρ (p - p_1) * C.G0 p p_1 * hh ψ Q p p_1
    rw [sum_comm]; simp only [← mul_sum, ← hh.eq_1]; simp only [Y, sub_mul, sum_sub_distrib, ite_mul, zero_mul, sum_ite_eq, if_pos hp, S.hh_self hQ]; /-> ⊢ C.d p * (C.N * occ ψ p - 1 * occ ψ p) - ∑ x ∈ C.P, 2 * C.ρ (p - x) * C.G0 p x * hh ψ Q p x = C.N * C.d p * occ ψ p - 1 * C.d p * occ ψ p - … -/ ring
  have e3 : ∑ K ∈ Q, ∑ a ∈ Λ \ C.P, C.share * C.h a / (C.N - 1) * Gam ψ K a a = ∑ a ∈ Λ \ C.P, C.share * C.h a * occ ψ a := by
    rw [sum_comm]; refine sum_congr rfl fun a _ => ?_
    --> a : V;  x✝ : a ∈ Λ \ C.P
    --> ⊢ ∑ x ∈ Q, C.share * C.h a / (C.N - 1) * Gam ψ x a a = C.share * C.h a * occ ψ a
    have := sub_pos.2 G.N1
    --> this : 0 < C.N - 1
    rw [← mul_sum, ← hh, S.hh_self hQ]; /-> ⊢ C.share * C.h a / (C.N - 1) * ((C.N - 1) * occ ψ a) = C.share * C.h a * occ ψ a -/ field_simp
  have e4 : ∑ K ∈ Q, tr Λ (fun p r => C.v0 * ker 0 C.t (nsq (p - r))) (Gam ψ K) = _ := (S.local_energy hQ fun q => C.v0 * ker 0 C.t (nsq q)).symm
  --> e4 : ∑ K ∈ Q, tr Λ (fun p r => C.v0 * ker 0 C.t (nsq (p - r))) (Gam ψ K) = ∑ q ∈ Q, C.v0 * ker 0 C.t (nsq q) * ((ip (dens Λ ψ q)) (dens Λ ψ q) - C.N * (ip ψ) ψ)
  simp only [pair, sum_add_distrib, sum_sub_distrib, ← mul_sum _ _ (1 / 2 : ℝ), e1, e2, e3, e4] at b1
  --> b1 : 0 ≤ 1 / 2 * ∑ q ∈ Q, C.v0 * ker 0 C.t (nsq q) * ((ip (dens Λ ψ q)) (dens Λ ψ q) - C.N * (ip ψ) ψ) + (∑ p ∈ C.P, (C.N - 1) * C.d p * occ ψ p - ∑ b ∈ C.P, ∑ p ∈ C.P, 2 * C.ρ (b - p) * C.G0 b p * hh ψ Q b p) - quad ψ C.P C.W + ∑ a ∈ Λ \ C.P, C.share * C.h a * occ ψ a - ∑ x ∈ Q, C.χ x * ∑ a ∈ Λ \ C.P, C.spent x a (Gam ψ x)
  unfold W at b1; simp only [quad_add] at b1
  --> b1 : 0 ≤ … - (((quad ψ C.P (W2 C.P C.α C.β C.θ) + quad ψ C.P fun p q r s => C.G0 r p * C.G0 q s) + quad ψ C.P fun p q r s => C.G1 r p * C.G1 q s) + quad ψ C.P fun p q r s => if p = r then C.pen2 p q else 0) + … - …
  have e5 : ∑ q ∈ Q, (C.v0 / nsq q * ((ip (dens Λ ψ q) (dens Λ ψ q) - C.N * ip ψ ψ) / 2) - 1 / 2 * (C.v0 * ker 0 C.t (nsq q) * (ip (dens Λ ψ q) (dens Λ ψ q) - C.N * ip ψ ψ))
      - C.ρ q * C.ρ q * ip (dens Λ ψ q) (dens Λ ψ q) + C.N / 2 * ip ψ ψ * C.long q) = -(C.rho0 ^ 2 * C.N ^ 2 + C.v0 * C.t * C.N * (C.N - 1) / 2) * ip ψ ψ := by
    rw [sum_eq_single_of_mem 0 Q0]
    --> ⊢ C.v0 / nsq 0 * (((ip (dens Λ ψ 0)) (dens Λ ψ 0) - C.N * (ip ψ) ψ) / 2) - 1 / 2 * (C.v0 * ker 0 C.t (nsq 0) * ((ip (dens Λ ψ 0)) (dens Λ ψ 0) - C.N * (ip ψ) ψ)) - C.ρ 0 * C.ρ 0 * (ip (dens Λ ψ 0)) (dens Λ ψ 0) + C.N / 2 * (ip ψ) ψ * C.long 0 = …
    · simp [S.dens_zero, ker_eq, ρ, long]; /-> ⊢ -(2⁻¹ * (C.v0 * C.t * (C.N * (C.N * (ip ψ) ψ) - C.N * (ip ψ) ψ))) - C.rho0 * C.rho0 * (C.N * (C.N * (ip ψ) ψ)) = (-(C.v0 * C.t * C.N * (C.N - 1) / 2) + -(C.rho0 ^ 2 * C.N ^ 2)) * (ip ψ) ψ -/ ring
    --> ⊢ ∀ b ∈ Q, b ≠ 0 → C.v0 / nsq b * (((ip (dens Λ ψ b)) (dens Λ ψ b) - C.N * (ip ψ) ψ) / 2) - 1 / 2 * (C.v0 * ker 0 C.t (nsq b) * ((ip (dens Λ ψ b)) (dens Λ ψ b) - C.N * (ip ψ) ψ)) - C.ρ b * C.ρ b * (ip (dens Λ ψ b)) (dens Λ ψ b) + C.N / 2 * (ip ψ) ψ * C.long b = 0
    · intro q _ h
      --> q : V;  a✝ : q ∈ Q;  h : q ≠ 0
      --> ⊢ C.v0 / nsq q * (((ip (dens Λ ψ q)) (dens Λ ψ q) - C.N * (ip ψ) ψ) / 2) - 1 / 2 * (C.v0 * ker 0 C.t (nsq q) * ((ip (dens Λ ψ q)) (dens Λ ψ q) - C.N * (ip ψ) ψ)) - C.ρ q * C.ρ q * (ip (dens Λ ψ q)) (dens Λ ψ q) + C.N / 2 * (ip ψ) ψ * C.long q = 0
      have h := mt nsq_eq_zero.1 h
      --> h : ¬nsq q = 0
      rw [ρ, ker_eq, if_neg h, if_neg h, Real.mul_self_sqrt (by have := G.v; have := nsq_nonneg q; unfold long; /-> this✝ : 0 ≤ C.v0;  this : 0 ≤ nsq q  ⊢ 0 ≤ C.v0 * Real.exp (-C.t * nsq q) / nsq q / 2 -/ positivity)]
      --> ⊢ … - 1 / 2 * (C.v0 * ((Real.exp (-0 * nsq q) - Real.exp (-C.t * nsq q)) / nsq q) * …) - C.long q / 2 * (ip (dens Λ ψ q)) (dens Λ ψ q) + C.N / 2 * (ip ψ) ψ * C.long q = 0
      simp only [long, neg_zero, zero_mul, Real.exp_zero]; /-> ⊢ … - 1 / 2 * (C.v0 * ((1 - Real.exp (-C.t * nsq q)) / nsq q) * …) - C.v0 * Real.exp (-C.t * nsq q) / nsq q / 2 * (ip (dens Λ ψ q)) (dens Λ ψ q) + C.N / 2 * (ip ψ) ψ * (C.v0 * Real.exp (-C.t * nsq q) / nsq q) = 0 -/ ring
  simp only [sum_add_distrib, sum_sub_distrib, ← mul_sum] at e5
  --> e5 : ∑ x ∈ Q, C.v0 / nsq x * (((ip (dens Λ ψ x)) (dens Λ ψ x) - C.N * (ip ψ) ψ) / 2) - 1 / 2 * ∑ i ∈ Q, C.v0 * ker 0 C.t (nsq i) * ((ip (dens Λ ψ i)) (dens Λ ψ i) - C.N * (ip ψ) ψ) - ∑ x ∈ Q, C.ρ x * C.ρ x * (ip (dens Λ ψ x)) (dens Λ ψ x) + C.N / 2 * (ip ψ) ψ * ∑ i ∈ Q, C.long i = …
  have e6 : C.eps * ∑ p ∈ Λ, nsq p * occ ψ p - C.mu * (C.N * ip ψ ψ) = ∑ p ∈ C.P, (C.eps * nsq p - C.mu) * occ ψ p +
      ∑ a ∈ Λ \ C.P, (C.share * C.h a * occ ψ a + (1 - C.share) * C.h a * occ ψ a + C.out * occ ψ a) := by
    rw [← S.total, mul_sum, mul_sum, ← sum_sub_distrib, ← sum_sdiff hP, add_comm]
    --> ⊢ ∑ x ∈ C.P, (C.eps * (nsq x * occ ψ x) - C.mu * occ ψ x) + ∑ x ∈ Λ \ C.P, (C.eps * (nsq x * occ ψ x) - C.mu * occ ψ x) = …
    congr 1 <;> exact sum_congr rfl fun _ _ => by simp only [h, sub_mul]; ring
  simp only [w, add_mul, sum_add_distrib] at e6 b6
  --> e6 : … = … + (∑ x ∈ Λ \ C.P, C.share * C.h x * occ ψ x + ∑ x ∈ Λ \ C.P, (1 - C.share) * C.h x * occ ψ x + ∑ x ∈ Λ \ C.P, C.out * occ ψ x)
  --> b6 : ∑ x ∈ C.P, (C.N - 1) * C.d x * occ ψ x + (∑ x ∈ C.P, W1 C.P C.α C.β C.θ x * occ ψ x + ∑ x ∈ C.P, (∑ b ∈ C.P, C.G0 b x * (2 * C.ρ (b - x) + C.G0 b x)) * occ ψ x + ∑ x ∈ C.P, (∑ b ∈ C.P, C.G1 b x * C.G1 b x) * occ ψ x + ∑ x ∈ C.P, 3 * C.pen1 x * occ ψ x) ≤ …
  linarith
end Cert

end Gas
end

/-! # The list of wavevectors in `numerics.py`, and the cubic group -/
noncomputable section
namespace Gas
open Finset Numerics

macro "fact%" F:term:max n:num : term => do
  let mut t ← `($F)
  for _ in [0:n.getNat] do t ← `(And.right $t)
  `(And.left $t)
def cl (z : ℤ) : ℕ := min (z + RR).toNat (2 * RR)
def ix (v : V) : ℕ := idx (cl (v 0)) (cl (v 1)) (cl (v 2))
def pt (i : ℕ) : V := fun k => (co i k : ℤ) - RR
def Ball (j : ℕ) : Finset V := (range (cnt j)).image pt
lemma dsq_cast (a b) : (dsq a b : ℝ) = ((a : ℝ) - b) ^ 2 := by
  rcases le_total a b with h | h <;> simp [dsq, Nat.sub_eq_zero_of_le h, Nat.cast_sub h] <;> ring
def act (g : ℕ) : V →+ V := AddMonoidHom.mk' (fun v k => (if mirror g k = 0 then 1 else -1) * v (Fin.ofNat 3 (axis g k))) fun a b => by
  --> ⊢ (fun k => (if mirror g ↑k = 0 then 1 else -1) * (a + b) (Fin.ofNat 3 (axis g ↑k))) = (fun k => (if mirror g ↑k = 0 then 1 else -1) * a (Fin.ofNat 3 (axis g ↑k))) + fun k => (if mirror g ↑k = 0 then 1 else -1) * b (Fin.ofNat 3 (axis g ↑k))
  ext k; /-> k : Fin 3  ⊢ (if mirror g ↑k = 0 then 1 else -1) * (a + b) (Fin.ofNat 3 (axis g ↑k)) = ((fun k => (if mirror g ↑k = 0 then 1 else -1) * a (Fin.ofNat 3 (axis g ↑k))) + fun k => (if mirror g ↑k = 0 then 1 else -1) * b (Fin.ofNat 3 (axis g ↑k))) k -/ simp only [Pi.add_apply, mul_add]

variable (F : Facts) {a b c v : V} {g j : ℕ}
include F
lemma ix_spec (v) : if nsq v < rad 2 then ix v < cnt 2 ∧ pt (ix v) = v else ix v = cnt 2 := by
  have lt z : cl z < 2 * RR + 1 := by unfold cl; /-> ⊢ min (z + ↑RR).toNat (2 * RR) < 2 * RR + 1 -/ omega
  have h := (fact% F 2) _ (lt (v 0)) _ (lt (v 1)) _ (lt (v 2))
  --> h : if dsq (cl (v 0)) RR + dsq (cl (v 1)) RR + dsq (cl (v 2)) RR < RR * RR then idx (cl (v 0)) (cl (v 1)) (cl (v 2)) < cnt 2 ∧ co (idx (cl (v 0)) (cl (v 1)) (cl (v 2))) 0 = cl (v 0) ∧ co (idx (cl (v 0)) (cl (v 1)) (cl (v 2))) 1 = cl (v 1) ∧ co (idx (cl (v 0)) (cl (v 1)) (cl (v 2))) 2 = cl (v 2) else idx (cl (v 0)) (cl (v 1)) (cl (v 2)) = cnt 2
  rw [(fact% F 1).1]
  --> ⊢ if nsq v < ↑(RR * RR) then ix v < cnt 2 ∧ pt (ix v) = v else ix v = cnt 2
  by_cases hb : v ∈ bx RR
  --> hb : v ∈ bx RR
  · have e k : (cl (v k) : ℤ) - RR = v k := by have := abs_le.1 (mem_bx.1 hb k); unfold cl; /-> this : -↑RR ≤ v k ∧ v k ≤ ↑RR  ⊢ ↑(min (v k + ↑RR).toNat (2 * RR)) - ↑RR = v k -/ omega
    have e' k : (cl (v k) : ℝ) - RR = v k := by exact_mod_cast e k
    have : nsq v = (dsq (cl (v 0)) RR + dsq (cl (v 1)) RR + dsq (cl (v 2)) RR : ℕ) := by simp [dsq_cast, e', nsq_eq]
    simp only [this, Nat.cast_lt]; split_ifs at h ⊢
    --> h✝ : dsq (cl (v 0)) RR + dsq (cl (v 1)) RR + dsq (cl (v 2)) RR < RR * RR
    --> h : idx (cl (v 0)) (cl (v 1)) (cl (v 2)) < cnt 2 ∧ co (idx (cl (v 0)) (cl (v 1)) (cl (v 2))) 0 = cl (v 0) ∧ co (idx (cl (v 0)) (cl (v 1)) (cl (v 2))) 1 = cl (v 1) ∧ co (idx (cl (v 0)) (cl (v 1)) (cl (v 2))) 2 = cl (v 2)
    --> ⊢ ix v < cnt 2 ∧ pt (ix v) = v
    · refine ⟨h.1, funext fun k => ?_⟩
      --> k : Fin 3  ⊢ pt (ix v) k = v k
      fin_cases k <;> simp [pt, ix, h.2, e]
    --> h✝ : ¬dsq (cl (v 0)) RR + dsq (cl (v 1)) RR + dsq (cl (v 2)) RR < RR * RR
    --> h : idx (cl (v 0)) (cl (v 1)) (cl (v 2)) = cnt 2  ⊢ ix v = cnt 2
    · exact h
  --> hb : v ∉ bx RR
  · rw [if_neg (by have := nsq_of_not_bx hb; push_cast; /-> this : (↑RR + 1) ^ 2 ≤ nsq v  ⊢ ¬nsq v < ↑RR * ↑RR -/ nlinarith [RR.cast_nonneg (α := ℝ)])]
    --> ⊢ ix v = cnt 2
    rwa [if_neg] at h
    --> ⊢ ¬dsq (cl (v 0)) RR + dsq (cl (v 1)) RR + dsq (cl (v 2)) RR < RR * RR
    simp only [mem_bx, not_forall, abs_le] at hb
    --> hb : ∃ x, ¬(-↑RR ≤ v x ∧ v x ≤ ↑RR)
    obtain ⟨k, hk⟩ := hb
    --> k : Fin 3;  hk : ¬(-↑RR ≤ v k ∧ v k ≤ ↑RR)
    have : dsq (cl (v k)) RR = RR * RR := by
      rcases (by unfold cl; omega : cl (v k) = 0 ∨ cl (v k) = RR + RR) with e | e <;> simp [e, dsq]
    fin_cases k <;> simp at this <;> omega
lemma ix_pt {i} (h : i < cnt 2) : ix (pt i) = i := by simpa [ix, cl, pt] using (fact% F 3) i h
lemma ix_all : ix v < cnt 2 ↔ nsq v < rad 2 := by have := ix_spec F v; /-> this : if nsq v < ↑(rad 2) then ix v < cnt 2 ∧ pt (ix v) = v else ix v = cnt 2 -/ split_ifs at this with h <;> simp [h, this]
lemma ix_le (v) : ix v < cnt 2 + 1 := by have := ix_spec F v; split_ifs at this <;> omega
lemma pt_ix (h : ix v < cnt 2) : pt (ix v) = v := by have := ix_spec F v; rw [if_pos ((ix_all F).1 h)] at this; /-> this : ix v < cnt 2 ∧ pt (ix v) = v -/ exact this.2
lemma ix_lt (hj : j < 7) : ix v < cnt j ↔ v ∈ Ball j := by
  have le := ((fact% F 4) j hj).2.2.1
  --> le : cnt j ≤ cnt 2
  simp only [Ball, mem_image, mem_range]
  --> ⊢ ix v < cnt j ↔ ∃ a < cnt j, pt a = v
  exact ⟨fun h => ⟨_, h, pt_ix F (by omega)⟩, fun ⟨i, h, e⟩ => by rwa [← e, ix_pt F (by omega)]⟩
lemma co_ix (h : v ∈ Ball 2) : (co (ix v) 0 : ℤ) = v 0 + RR ∧ (co (ix v) 1 : ℤ) = v 1 + RR ∧ (co (ix v) 2 : ℤ) = v 2 + RR := by
  have e k := sub_eq_iff_eq_add.1 (congrFun (pt_ix F ((ix_lt F (by omega)).2 h)) k)
  --> e : ∀ (k : Fin 3), ↑(co (ix v) ↑k) = v k + ↑RR
  exact ⟨e 0, e 1, e 2⟩
lemma co_ix' (h : v ∈ Ball 2) : (co (ix v) 0 : ℝ) = v 0 + RR ∧ (co (ix v) 1 : ℝ) = v 1 + RR ∧ (co (ix v) 2 : ℝ) = v 2 + RR := by
  exact_mod_cast co_ix F h
lemma en_ix (h : v ∈ Ball 2) : (en (ix v) : ℝ) = nsq v := by simp [en, dsq_cast, co_ix' F h, nsq_eq]
lemma apart_ix (ha : a ∈ Ball 2) (hb : b ∈ Ball 2) : (apart (ix a) (ix b) : ℝ) = nsq (a - b) := by
  simp [apart, dsq_cast, co_ix' F ha, co_ix' F hb, nsq_eq]
lemma mem_Ball (hj : j < 7) : v ∈ Ball j ↔ nsq v < rad j := by
  obtain ⟨-, r, c, h⟩ := (fact% F 4) j hj
  --> r : rad j ≤ rad 2;  c : cnt j ≤ cnt 2
  --> h : ∀ i < cnt 2, if i < cnt j then en i < rad j else rad j ≤ en i
  rw [← ix_lt F hj]
  --> ⊢ ix v < cnt j ↔ nsq v < ↑(rad j)
  by_cases e : ix v < cnt 2
  --> e : ix v < cnt 2
  · rw [← en_ix F ((ix_lt F (by omega)).1 e), Nat.cast_lt]
    --> ⊢ ix v < cnt j ↔ en (ix v) < rad j
    have := h _ e; /-> this : if ix v < cnt j then en (ix v) < rad j else rad j ≤ en (ix v) -/ split_ifs at this <;> omega
  --> e : ¬ix v < cnt 2
  · exact iff_of_false (by omega) fun l => e ((ix_all F).2 (l.trans_le (by exact_mod_cast r)))
lemma ball_mono {i} (hi : i < 7) (hj : j < 7) (h : rad i ≤ rad j) : Ball i ⊆ Ball j := fun v hv =>
  (mem_Ball F hj).2 (((mem_Ball F hi).1 hv).trans_le (by exact_mod_cast h))
lemma inAll (h : v ∈ Ball j) (hj : j < 7 := by omega) : v ∈ Ball 2 := ball_mono F hj (by omega) ((fact% F 4) j hj).2.1 h
lemma in42 (h : v ∈ Ball 4) : v ∈ Ball 2 := inAll F h
lemma in54 (h : v ∈ Ball 5) : v ∈ Ball 4 := ball_mono F (by omega) (by omega) (fact% F 1).2.2 h
lemma sub_in (ha : a ∈ Ball 4) (hb : b ∈ Ball 4) : a - b ∈ Ball 6 ∧ a + b ∈ Ball 6 := by
  have : 4 * (rad 4 : ℝ) ≤ rad 6 := by exact_mod_cast (fact% F 1).2.1
  have n := nsq_sub_le a (-b)
  --> n : nsq (a - -b) ≤ 2 * nsq a + 2 * nsq (-b)
  simp only [mem_Ball F, Nat.reduceLT, sub_neg_eq_add, nsq_neg] at *
  --> ha : nsq a < ↑(rad 4);  hb : nsq b < ↑(rad 4);  n : nsq (a + b) ≤ 2 * nsq a + 2 * nsq b
  --> ⊢ nsq (a - b) < ↑(rad 6) ∧ nsq (a + b) < ↑(rad 6)
  constructor <;> linarith [nsq_sub_le a b]
lemma sum_ball (hj : j < 7) (f : ℕ → ℝ) : ∑ i ∈ range (cnt j), f i = ∑ v ∈ Ball j, f (ix v) := by
  have le := ((fact% F 4) j hj).2.2.1
  --> le : cnt j ≤ cnt 2
  have e i (h : i ∈ range (cnt j)) : ix (pt i) = i := ix_pt F (by have := mem_range.1 h; /-> i : ℕ;  h : i ∈ range (cnt j);  this : i < cnt j  ⊢ i < cnt 2 -/ omega)
  rw [Ball, sum_image fun i hi k hk h => by rw [← e i hi, h, e k hk]]
  --> ⊢ ∑ i ∈ range (cnt j), f i = ∑ x ∈ range (cnt j), f (ix (pt x))
  exact sum_congr rfl fun i h => by rw [e i h]
lemma ix_inj (ha : a ∈ Ball 2) : ix a = ix b ↔ a = b := by
  rw [← ix_lt F (by omega)] at ha
  --> ha : ix a < cnt 2
  exact ⟨fun h => by rw [← pt_ix F ha, h, pt_ix F (h ▸ ha)], congrArg _⟩
lemma fourth_ix (ha : a ∈ Ball 2) (hb : b ∈ Ball 2) (hc : c ∈ Ball 2) : fourth (ix a) (ix b) (ix c) = ix (a + b - c) := by
  have := co_ix F ha; have := co_ix F hb; have := co_ix F hc
  --> this✝¹ : ↑(co (ix a) 0) = a 0 + ↑RR ∧ ↑(co (ix a) 1) = a 1 + ↑RR ∧ ↑(co (ix a) 2) = a 2 + ↑RR
  --> this✝ : ↑(co (ix b) 0) = b 0 + ↑RR ∧ ↑(co (ix b) 1) = b 1 + ↑RR ∧ ↑(co (ix b) 2) = b 2 + ↑RR
  --> this : ↑(co (ix c) 0) = c 0 + ↑RR ∧ ↑(co (ix c) 1) = c 1 + ↑RR ∧ ↑(co (ix c) 2) = c 2 + ↑RR
  rw [fourth, ix.eq_1 (a + b - c)]; /-> ⊢ idx (min (co (ix a) 0 + co (ix b) 0 - co (ix c) 0) (2 * RR)) (min (co (ix a) 1 + co (ix b) 1 - co (ix c) 1) (2 * RR)) (min (co (ix a) 2 + co (ix b) 2 - co (ix c) 2) (2 * RR)) = idx (cl ((a + b - c) 0)) (cl ((a + b - c) 1)) (cl ((a + b - c) 2)) -/ congr 1 <;> simp only [cl, Pi.sub_apply, Pi.add_apply] <;> omega
lemma zero_in : (0 : V) ∈ Ball 2 := by simpa [mem_Ball F] using ((fact% F 4) 2 (by omega)).1
omit F in lemma zero_ix : ZERO = ix 0 := by
  have : cl 0 = RR := by unfold cl; /-> ⊢ min (0 + ↑RR).toNat (2 * RR) = RR -/ omega
  simp [ZERO, ix, this]
lemma minus_ix (ha : a ∈ Ball 2) (hb : b ∈ Ball 2) : minus (ix a) (ix b) = ix (a - b) := by
  rw [minus, zero_ix, fourth_ix F ha (zero_in F) hb, add_zero]

lemma nsq_act (hg : g < 48) (v) : nsq (act g v) = nsq v := by
  obtain ⟨a, b, c, d⟩ := (fact% F 5) g hg
  --> a : axis g 0 ≠ axis g 1;  b : axis g 0 ≠ axis g 2;  c : axis g 1 ≠ axis g 2
  --> d : ∀ k < 3, axis g k < 3
  have := d 0 (by omega); have := d 1 (by omega); have := d 2 (by omega)
  --> this✝¹ : axis g 0 < 3;  this✝ : axis g 1 < 3;  this : axis g 2 < 3
  refine Fintype.sum_bijective (fun k : Fin 3 => Fin.ofNat 3 (axis g k)) (Finite.injective_iff_bijective.1 fun k l h => ?_) _ _ fun k => ?_
  --> k l : Fin 3;  h : Fin.ofNat 3 (axis g ↑k) = Fin.ofNat 3 (axis g ↑l)  ⊢ k = l
  · have h := congrArg Fin.val h
    --> h : ↑(Fin.ofNat 3 (axis g ↑k)) = ↑(Fin.ofNat 3 (axis g ↑l))
    fin_cases k <;> fin_cases l <;> simp at h ⊢ <;> omega
  --> k : Fin 3  ⊢ ↑((act g) v k) ^ 2 = ↑(v (Fin.ofNat 3 (axis g ↑k))) ^ 2
  · simp only [act, AddMonoidHom.mk'_apply]; /-> ⊢ ↑((if mirror g ↑k = 0 then 1 else -1) * v (Fin.ofNat 3 (axis g ↑k))) ^ 2 = ↑(v (Fin.ofNat 3 (axis g ↑k))) ^ 2 -/ split_ifs <;> simp
lemma act_inj (hg : g < 48) : act g a = act g b ↔ a = b := by
  rw [← sub_eq_zero, ← map_sub, ← nsq_eq_zero, nsq_act F hg, nsq_eq_zero, sub_eq_zero]
lemma act_mem (hg : g < 48) (hj : j < 7) : act g v ∈ Ball j ↔ v ∈ Ball j := by simp only [mem_Ball F hj, nsq_act F hg]
lemma sum_act (hg : g < 48) (hj : j < 7) {f f' : V → ℝ} (h : ∀ v ∈ Ball j, f (act g v) = f' v) : ∑ v ∈ Ball j, f v = ∑ v ∈ Ball j, f' v := by
  have inj : Function.Injective (act g) := fun a b => (act_inj F hg).1
  have : (Ball j).image (act g) = Ball j :=
    eq_of_subset_of_card_le (image_subset_iff.2 fun v => (act_mem F hg hj).2) (card_image_of_injective _ inj).ge
  rw [← sum_congr rfl h, ← sum_image inj.injOn, this]
/-- A second name for a ball, so that `simp` turns each sum only once. -/
def Ball' := Ball
lemma sum_turn (hg : g < 48) (hj : j < 7) (f : V → ℝ) : ∑ v ∈ Ball j, f v = ∑ v ∈ Ball' j, f (act g v) := sum_act F hg hj fun _ _ => rfl
lemma pm_ix (hg : g < 48) (h : v ∈ Ball 2) : pm g (ix v) = ix (act g v) := by
  have e (k : Fin 3) : min (moved g (ix v) k) (2 * RR) = cl (act g v k) := by
    have d := ((fact% F 5) g hg).2.2.2 k k.2
    --> d : axis g ↑k < 3
    have := co_ix F h
    --> this : ↑(co (ix v) 0) = v 0 + ↑RR ∧ ↑(co (ix v) 1) = v 1 + ↑RR ∧ ↑(co (ix v) 2) = v 2 + ↑RR
    simp only [moved, cl, act, AddMonoidHom.mk'_apply]
    --> ⊢ min (if mirror g ↑k = 0 then co (ix v) (axis g ↑k) else 2 * RR - co (ix v) (axis g ↑k)) (2 * RR) = min ((if mirror g ↑k = 0 then 1 else -1) * v (Fin.ofNat 3 (axis g ↑k)) + ↑RR).toNat (2 * RR)
    generalize axis g k = l at *
    --> l : ℕ;  d : l < 3
    --> ⊢ min (if mirror g ↑k = 0 then co (ix v) l else 2 * RR - co (ix v) l) (2 * RR) = min ((if mirror g ↑k = 0 then 1 else -1) * v (Fin.ofNat 3 l) + ↑RR).toNat (2 * RR)
    have e0 : Fin.ofNat 3 0 = 0 := rfl; have e1 : Fin.ofNat 3 1 = 1 := rfl; have e2 : Fin.ofNat 3 2 = 2 := rfl
    interval_cases l <;> simp only [e0, e1, e2] <;> split_ifs <;> omega
  rw [pm, ix.eq_1 (act g v), ← e, ← e, ← e]; /-> ⊢ idx (min (moved g (ix v) 0) (2 * RR)) (min (moved g (ix v) 1) (2 * RR)) (min (moved g (ix v) 2) (2 * RR)) = idx (min (moved g (ix v) ↑0) (2 * RR)) (min (moved g (ix v) ↑1) (2 * RR)) (min (moved g (ix v) ↑2) (2 * RR)) -/ rfl
/-- Every wavevector is turned to its representative. -/
lemma turned (h : v ∈ Ball 2) : ∃ g < 48, turn (ix v) = g ∧ rep (orb (ix v)) = ix (act g v) := by
  obtain ⟨a, b⟩ := (fact% F 6) _ ((ix_lt F (by omega)).2 h)
  --> a : turn (ix v) < 48;  b : rep (orb (ix v)) = pm (turn (ix v)) (ix v)
  exact ⟨_, a, rfl, by rw [b, pm_ix F a h]⟩

lemma zeta_le {n} (hn : n < 2) (S : Finset V) : ∑ a ∈ S \ Ball (2 + n), 1 / nsq a ^ 3 ≤ zetas n := by
  have p a : 0 ≤ 1 / nsq a ^ 3 := by have := nsq_nonneg a; positivity
  rw [← sum_inter_add_sum_sdiff _ (bx BOX), zetas]
  --> ⊢ ∑ x ∈ S \ Ball (2 + n) ∩ bx BOX, 1 / nsq x ^ 3 + ∑ x ∈ (S \ Ball (2 + n)) \ bx BOX, 1 / nsq x ^ 3 ≤ ∑ x ∈ range (2 * BOX + 1), ∑ y ∈ range (2 * BOX + 1), ∑ z ∈ range (2 * BOX + 1), beyond n (dsq x BOX + dsq y BOX + dsq z BOX) + 9 / ↑BOX ^ 3
  refine add_le_add ((sum_le_sum_of_subset_of_nonneg (t := bx BOX \ Ball (2 + n)) (by grind) fun a _ _ => p a).trans_eq ?_) (sixth _ (fact% F 0).2.2.2.2.2.2 _)
  --> ⊢ ∑ i ∈ bx BOX \ Ball (2 + n), 1 / nsq i ^ 3 = …
  rw [sdiff_eq_filter, sum_filter]; simp only [← sum_product']; symm
  --> ⊢ ∑ x ∈ range (2 * BOX + 1) ×ˢ range (2 * BOX + 1) ×ˢ range (2 * BOX + 1), beyond n (dsq x.1 BOX + dsq x.2.1 BOX + dsq x.2.2 BOX) = ∑ a ∈ bx BOX, if a ∉ Ball (2 + n) then 1 / nsq a ^ 3 else 0
  refine sum_nbij' (fun x => ![(x.1 : ℤ) - BOX, x.2.1 - BOX, x.2.2 - BOX]) (fun v => ((v 0 + BOX).toNat, (v 1 + BOX).toNat, (v 2 + BOX).toNat)) ?_ ?_ ?_ ?_ ?_
  --> ⊢ ∀ a ∈ …, ![↑a.1 - ↑BOX, ↑a.2.1 - ↑BOX, ↑a.2.2 - ↑BOX] ∈ bx BOX
  · rintro ⟨x, y, z⟩; simp [mem_bx, Fin.forall_fin_succ, abs_le]; /-> x y z : ℕ  ⊢ x ≤ 2 * BOX → y ≤ 2 * BOX → z ≤ 2 * BOX → ↑x ≤ ↑BOX + ↑BOX ∧ ↑y ≤ ↑BOX + ↑BOX ∧ ↑z ≤ ↑BOX + ↑BOX -/ omega
  --> ⊢ ∀ a ∈ bx BOX, ((a 0 + ↑BOX).toNat, (a 1 + ↑BOX).toNat, (a 2 + ↑BOX).toNat) ∈ …
  · intro v; simp [mem_bx, Fin.forall_fin_succ, abs_le]; /-> v : V  ⊢ -↑BOX ≤ v 0 → v 0 ≤ ↑BOX → -↑BOX ≤ v 1 → v 1 ≤ ↑BOX → -↑BOX ≤ v 2 → v 2 ≤ ↑BOX → v 0 + ↑BOX ≤ 2 * ↑BOX ∧ v 1 + ↑BOX ≤ 2 * ↑BOX ∧ v 2 + ↑BOX ≤ 2 * ↑BOX -/ omega
  --> ⊢ ∀ a ∈ …, ((![↑a.1 - ↑BOX, ↑a.2.1 - ↑BOX, ↑a.2.2 - ↑BOX] 0 + ↑BOX).toNat, (![↑a.1 - ↑BOX, ↑a.2.1 - ↑BOX, ↑a.2.2 - ↑BOX] 1 + ↑BOX).toNat, (![↑a.1 - ↑BOX, ↑a.2.1 - ↑BOX, ↑a.2.2 - ↑BOX] 2 + ↑BOX).toNat) = a
  · simp
  --> ⊢ ∀ a ∈ bx BOX, ![↑((a 0 + ↑BOX).toNat, (a 1 + ↑BOX).toNat, (a 2 + ↑BOX).toNat).1 - ↑BOX, ↑((a 0 + ↑BOX).toNat, (a 1 + ↑BOX).toNat, (a 2 + ↑BOX).toNat).2.1 - ↑BOX, ↑((a 0 + ↑BOX).toNat, (a 1 + ↑BOX).toNat, (a 2 + ↑BOX).toNat).2.2 - ↑BOX] = a
  · intro v h; ext k
    --> v : V;  h : v ∈ bx BOX;  k : Fin (Nat.succ 2)
    --> ⊢ ![↑((v 0 + ↑BOX).toNat, (v 1 + ↑BOX).toNat, (v 2 + ↑BOX).toNat).1 - ↑BOX, ↑((v 0 + ↑BOX).toNat, (v 1 + ↑BOX).toNat, (v 2 + ↑BOX).toNat).2.1 - ↑BOX, ↑((v 0 + ↑BOX).toNat, (v 1 + ↑BOX).toNat, (v 2 + ↑BOX).toNat).2.2 - ↑BOX] k = v k
    have := abs_le.1 (mem_bx.1 h k)
    --> this : -↑BOX ≤ v k ∧ v k ≤ ↑BOX
    fin_cases k <;> simp at this ⊢ <;> omega
  --> ⊢ ∀ a ∈ …, beyond n (dsq a.1 BOX + dsq a.2.1 BOX + dsq a.2.2 BOX) = if ![↑a.1 - ↑BOX, ↑a.2.1 - ↑BOX, ↑a.2.2 - ↑BOX] ∉ Ball (2 + n) then 1 / nsq ![↑a.1 - ↑BOX, ↑a.2.1 - ↑BOX, ↑a.2.2 - ↑BOX] ^ 3 else 0
  · intro x _
    --> x : ℕ × ℕ × ℕ;  a✝ : x ∈ range (2 * BOX + 1) ×ˢ range (2 * BOX + 1) ×ˢ range (2 * BOX + 1)
    --> ⊢ beyond n (dsq x.1 BOX + dsq x.2.1 BOX + dsq x.2.2 BOX) = if ![↑x.1 - ↑BOX, ↑x.2.1 - ↑BOX, ↑x.2.2 - ↑BOX] ∉ Ball (2 + n) then 1 / nsq ![↑x.1 - ↑BOX, ↑x.2.1 - ↑BOX, ↑x.2.2 - ↑BOX] ^ 3 else 0
    simp only [beyond, mem_Ball F (by omega : 2 + n < 7), ite_not, ← Nat.cast_lt (α := ℝ) (n := rad (2 + n))]
    --> ⊢ (if ↑… < ↑(rad (2 + n)) then 0 else 1 / ↑(dsq x.1 BOX + dsq x.2.1 BOX + dsq x.2.2 BOX) ^ 3) = if … < ↑(rad (2 + n)) then 0 else 1 / nsq ![↑x.1 - ↑BOX, ↑x.2.1 - ↑BOX, ↑x.2.2 - ↑BOX] ^ 3
    simp [nsq_eq, dsq_cast]

end Gas
end

/-! # `Facts` says that the certificate in `data.npz` is good -/
noncomputable section
namespace Gas
open Finset Numerics

@[simps] def variant (n : ℕ) : Variant where
  L := Ball n
  Near := Ball (2 + n)
  s := soft n
  R := √(rad (2 + n))
  zeta := zetas n
  hf := Numerics.slope n
  X e q := xx n (ix e) (ix q)
  w e := weight n ⌊nsq e⌋₊
@[simps P Ks N eps v0 t mu out share rho0 T0 T1 α β d G0 G1 θ] def C : Cert where
  P := Ball 4
  Ks := Ball 5
  N := NE
  eps := EPS
  v0 := V0
  t := TT
  mu := MU
  out := OUT
  share := SHARE
  rho0 := RHO0
  T0 := variant 0
  T1 := variant 1
  α p := Numerics.single 0 (ix p)
  β p := Numerics.single 1 (ix p)
  d p := Numerics.single 2 (ix p)
  G0 b p := gg 0 (ix b) (ix p)
  G1 b p := gg 1 (ix b) (ix p)
  θ b p q := theta (ix b) (ix p) (ix q)

variable (F : Facts) {a b e p q r s K : V} {g n l : ℕ}
include F
lemma lt4 (h : p ∈ Ball 4) : ix p < cnt 4 := (ix_lt F (by omega)).2 h
lemma act4 (hg : g < 48) (h : p ∈ Ball 4) : act g p ∈ Ball 4 := (act_mem F hg (by omega)).2 h
lemma single_act (hg : g < 48) (hl : l < 3) (hp : p ∈ Ball 4) : Numerics.single l (ix (act g p)) = Numerics.single l (ix p) := by
  rw [← pm_ix F hg (in42 F hp)]; /-> ⊢ single l (pm g (ix p)) = single l (ix p) -/ exact (fact% F 11) g hg l hl _ (lt4 F hp)
lemma gg_act (hg : g < 48) (hl : l < 2) (hb : b ∈ Ball 4) (hp : p ∈ Ball 4) : gg l (ix (act g b)) (ix (act g p)) = gg l (ix b) (ix p) := by
  rw [← pm_ix F hg (in42 F hp), ← pm_ix F hg (in42 F hb)]; /-> ⊢ gg l (pm g (ix b)) (pm g (ix p)) = gg l (ix b) (ix p) -/ exact (fact% F 12) g hg l hl _ (lt4 F hb) _ (lt4 F hp)
lemma xx_act (hg : g < 48) (hn : n < 2) (he : e ∈ Ball n) (hp : p ∈ Ball 4) : xx n (ix (act g e)) (ix (act g p)) = xx n (ix e) (ix p) := by
  rw [← pm_ix F hg (in42 F hp), ← pm_ix F hg (inAll F he)]; /-> ⊢ xx n (pm g (ix e)) (pm g (ix p)) = xx n (ix e) (ix p) -/ exact (fact% F 15) g hg n hn _ ((ix_lt F (by omega)).2 he) _ (lt4 F hp)
lemma theta_act (hg : g < 48) (hb : b ∈ Ball 4) (hp : p ∈ Ball 4) (hq : q ∈ Ball 4) :
    theta (ix (act g b)) (ix (act g p)) (ix (act g q)) = theta (ix b) (ix p) (ix q) := by
  obtain ⟨t, r⟩ := (fact% F 6) _ ((ix_lt F (by omega)).2 (in42 F hb))
  --> t : turn (ix b) < 48;  r : rep (orb (ix b)) = pm (turn (ix b)) (ix b)
  obtain ⟨m, o⟩ := (fact% F 8) g hg _ t
  --> m : «over» g (turn (ix b)) < 48
  --> o : ∀ i < cnt 4, pm («over» g (turn (ix b))) (pm (turn (ix b)) i) = pm g i
  have this v (h : v ∈ Ball 4) : pm (turn (ix b)) (ix v) < cnt 4 := by rw [pm_ix F t (in42 F h)]; /-> ⊢ ix ((act (turn (ix b))) v) < cnt 4 -/ exact lt4 F (act4 F t h)
  have := (fact% F 10) _ ((fact% F 7) 4 (by omega) _ (lt4 F hb)) _ m _ (this p hp) _ (this q hq)
  --> this : th (pm («over» g (turn (ix b))) (rep (orb (ix b)))) (pm («over» g (turn (ix b))) (pm (turn (ix b)) (ix p))) (pm («over» g (turn (ix b))) (pm (turn (ix b)) (ix q))) = cubic (orb (ix b)) (pm (turn (ix b)) (ix p)) (pm (turn (ix b)) (ix q))
  rw [r, o _ (lt4 F hb), o _ (lt4 F hp), o _ (lt4 F hq)] at this
  --> this : th (pm g (ix b)) (pm g (ix p)) (pm g (ix q)) = …
  simp only [pm_ix F hg, in42 F, hb, hp, hq] at this
  --> this : th (ix ((act g) b)) (ix ((act g) p)) (ix ((act g) q)) = …
  rw [theta, this]; /-> ⊢ STEP * (↑(cubic (orb (ix b)) (pm (turn (ix b)) (ix p)) (pm (turn (ix b)) (ix q))) - MID) = theta (ix b) (ix p) (ix q) -/ rfl

/-! Everything built from the certificate has the symmetry of the cube. -/
lemma c_act (hg : g < 48) (hn : n < 2) (hq : q ∈ Ball 4) : (variant n).c V0 TT (act g a) (act g q) = (variant n).c V0 TT a q :=
  sum_act F hg (j := n) (by omega) fun e he => by simp only [← map_sub, nsq_act F hg, variant_X, xx_act F hg hn he hq]
lemma h_act (hg : g < 48) : C.h (act g a) = C.h a := by simp only [Cert.h, nsq_act F hg]
lemma U_act (hg : g < 48) (hn : n < 2) (hp : p ∈ Ball 4) (hr : r ∈ Ball 4) (κ) :
    (variant n).U V0 TT (Ball 4) C.h κ (act g p) (act g r) = (variant n).U V0 TT (Ball 4) C.h κ p r := by
  simp only [Variant.U, Variant.second, Variant.far, variant_L, variant_Near, variant_X, variant_w]
  conv_lhs => simp only [sum_turn F hg (by omega : n < 7), sum_turn F hg (by omega : 2 + n < 7)]
  simp +contextual only [Ball', c_act F hg hn, xx_act F hg hn, hp, hr, nsq_act F hg, h_act F hg, act_mem F hg, Nat.reduceLT]
lemma rim_act (hg : g < 48) : C.rim (act g a) = C.rim a := by simp only [Cert.rim, C_P, h_act F hg, act_mem F hg, Nat.reduceLT]
lemma χ_act (hg : g < 48) : C.χ (act g a) = C.χ a := by simp only [Cert.χ, C_Ks, act_mem F hg, Nat.reduceLT]
lemma both_act (hg : g < 48) (hq : q ∈ Ball 4) (h : K - q ∈ Ball 4) : C.both (act g K) (act g a) (act g q) = C.both K a q := by
  simp only [Cert.both, Cert.c, C_T0, C_v0, C_t, C_P, ← map_sub, c_act F hg, hq, h, act_mem F hg, Nat.reduceLT]
lemma edge_act (hg : g < 48) (hp : p ∈ Ball 4) (hr : r ∈ Ball 4) (h : K - p ∈ Ball 4 ∧ K - r ∈ Ball 4) :
    C.edge (act g K) (act g p) (act g r) = C.edge K p r :=
  sum_act F hg (j := 4) (by omega) fun b hb => by
    --> ⊢ C.rim ((act g) K - (act g) b) * (C.both ((act g) K) ((act g) K - (act g) b) ((act g) p) * C.both ((act g) K) ((act g) K - (act g) b) ((act g) r) - C.c ((act g) K - (act g) b) ((act g) p) * C.c ((act g) K - (act g) b) ((act g) r)) = C.rim (K - b) * (C.both K (K - b) p * C.both K (K - b) r - C.c (K - b) p * C.c (K - b) r)
    simp only [Cert.c, C_T0, C_v0, C_t, ← map_sub, c_act F hg, hp, hr, h, both_act F hg, rim_act F hg, Nat.reduceLT]
lemma pen2_act (hg : g < 48) : C.pen2 (act g b) (act g r) = C.pen2 b r :=
  sum_act F hg (j := 5) (by omega) fun K _ => by
    --> ⊢ ∑ q ∈ lens C.P ((act g) K), C.charge ((act g) K) ((act g) b) q * (3 * C.χ (q + (act g) r) + 2 * C.χ ((act g) K - q + (act g) r)) = ∑ q ∈ lens C.P K, C.charge K b q * (3 * C.χ (q + r) + 2 * C.χ (K - q + r))
    simp only [lens, sum_filter, C_P]
    --> ⊢ (∑ a ∈ Ball 4, if (act g) K - a ∈ Ball 4 then C.charge ((act g) K) ((act g) b) a * (3 * C.χ (a + (act g) r) + 2 * C.χ ((act g) K - a + (act g) r)) else 0) = ∑ a ∈ Ball 4, if K - a ∈ Ball 4 then C.charge K b a * (3 * C.χ (a + r) + 2 * C.χ (K - a + r)) else 0
    refine sum_act F hg (by omega) fun q hq => ?_
    --> q : V;  hq : q ∈ Ball 4
    --> ⊢ (if (act g) K - (act g) q ∈ Ball 4 then C.charge ((act g) K) ((act g) b) ((act g) q) * (3 * C.χ ((act g) q + (act g) r) + 2 * C.χ ((act g) K - (act g) q + (act g) r)) else 0) = if K - q ∈ Ball 4 then C.charge K b q * (3 * C.χ (q + r) + 2 * C.χ (K - q + r)) else 0
    simp +contextual only [Cert.charge, ← map_sub, ← map_add, χ_act F hg, both_act F hg, rim_act F hg, hq, act_mem F hg, Nat.reduceLT]
lemma W_act (hg : g < 48) (hp : p ∈ Ball 4) (hq : q ∈ Ball 4) (hr : r ∈ Ball 4) (hs : s ∈ Ball 4) :
    C.W (act g p) (act g q) (act g r) (act g s) = C.W p q r s := by
  simp only [Cert.W, W2, C_P, C_α, C_β, C_θ, C_G0, C_G1]
  conv_lhs => simp only [sum_turn F hg (by omega : 4 < 7)]
  simp +contextual only [Ball', theta_act F hg, gg_act F hg, single_act F hg, pen2_act F hg, act_inj F hg, hp, hq, hr, hs, Nat.reduceLT]
lemma slack_act (hg : g < 48) (hp : p ∈ Ball 4) (hr : r ∈ Ball 4) : C.slack (act g K) (act g p) (act g r) = C.slack K p r := by
  simp +contextual only [Cert.slack, Cert.Y, Cert.ρ, Cert.long, Cert.U0, Cert.U1, C_T0, C_T1, C_v0, C_t, C_P, C_Ks, C_d, C_G0, ← map_sub, nsq_act F hg,
    U_act F hg, W_act F hg, edge_act F hg, gg_act F hg, single_act F hg, act_inj F hg, act_mem F hg, hp, hr, Nat.reduceLT, and_self]

/-! The tables hold those quantities. -/
lemma cc_ix (hn : n < 2) (ha : a ∈ Ball 2) (hq : q ∈ Ball 4) : cc n (ix a) (ix q) = (variant n).c V0 TT a q := by
  obtain ⟨g, hg, t, r⟩ := turned F ha
  --> g : ℕ;  hg : g < 48;  t : turn (ix a) = g;  r : rep (orb (ix a)) = ix ((act g) a)
  rw [← c_act F hg hn hq, cc, ctable, t, pm_ix F hg (in42 F hq), sum_ball F (by omega)]
  --> ⊢ ∑ v ∈ Ball n, krow n (orb (ix a)) (ix v) * xrow n (ix ((act g) q)) (ix v) = (variant n).c V0 TT ((act g) a) ((act g) q)
  refine sum_congr rfl fun e he => ?_
  --> e : V;  he : e ∈ (variant n).L
  --> ⊢ krow n (orb (ix a)) (ix e) * xrow n (ix ((act g) q)) (ix e) = V0 * ker (variant n).s TT (nsq ((act g) a - e)) * (variant n).X e ((act g) q)
  rw [krow, r, kern, apart_ix F ((act_mem F hg (by omega)).2 ha) (inAll F he), ker_eq]; /-> ⊢ (V0 * if nsq ((act g) a - e) = 0 then TT - soft n else (Real.exp (-soft n * nsq ((act g) a - e)) - Real.exp (-TT * nsq ((act g) a - e))) / nsq ((act g) a - e)) * xrow n (ix ((act g) q)) (ix e) = (V0 * if nsq ((act g) a - e) = 0 then TT - (variant n).s else (Real.exp (-(variant n).s * nsq ((act g) a - e)) - Real.exp (-TT * nsq ((act g) a - e))) / nsq ((act g) a - e)) * (variant n).X e ((act g) q) -/ rfl
lemma invh_ix (ha : a ∈ Ball 2) : invh (ix a) = C.rim a := by simp only [invh, ix_lt F, Nat.reduceLT, en_ix F ha]; /-> ⊢ (if a ∈ Ball 4 then 0 else 1 / (EPS * nsq a - MU - OUT)) = C.rim a -/ rfl
lemma w_ix (ha : a ∈ Ball 2) : weight n (en (ix a)) = (variant n).w a := by rw [variant_w, ← en_ix F ha, Nat.floor_natCast]
lemma far_ix (hn : n < 2) : faraway n (ix p) (ix r) = (variant n).far V0 p r := by
  have h e (he : e ∈ Ball n) : e ∈ Ball 2 := inAll F he
  simp +contextual only [faraway, errors, Variant.far, sum_ball F (by omega : n < 7), w_ix F, en_ix F, h, one_mul]; rfl
lemma uu_ix (hn : n < 2) (hp : p ∈ Ball 4) (hr : r ∈ Ball 4) :
    uu n (ix p) (ix r) = (variant n).U V0 TT (Ball 4) C.h (if n = 0 then C.k0 else C.k1) p r := by
  obtain ⟨g, hg, t, e⟩ := turned F (in42 F hp)
  --> g : ℕ;  hg : g < 48;  t : turn (ix p) = g;  e : rep (orb (ix p)) = ix ((act g) p)
  have h e (he : e ∈ Ball n) : e ∈ Ball 2 := inAll F he
  have h' e (he : e ∈ Ball (2 + n)) : e ∈ Ball 2 := inAll F he
  rw [← U_act F hg hn hp hr]
  --> ⊢ uu n (ix p) (ix r) = (variant n).U V0 TT (Ball 4) C.h (if n = 0 then C.k0 else C.k1) ((act g) p) ((act g) r)
  simp +contextual only [uu, utable, response, crow, ← cc.eq_1, t, e, pm_ix F hg (in42 F hr), sum_ball F (by omega : n < 7), sum_ball F (by omega : 2 + n < 7),
    cc_ix F hn, far_ix F hn, invh_ix F, h, h', act4 F hg hp, act4 F hg hr, in42 F (act4 F hg hp), mul_assoc (C.rim _)]
  --> ⊢ (variant n).c V0 TT ((act g) p) ((act g) r) - 1 / 2 * ∑ x ∈ Ball n, xx n (ix x) (ix ((act g) p)) * (variant n).c V0 TT x ((act g) r) - (if n = 0 then K0 else K1) * (∑ x ∈ Ball (2 + n), C.rim x * ((variant n).c V0 TT x ((act g) p) * (variant n).c V0 TT x ((act g) r)) + zetas n / Numerics.slope n * (variant n).far V0 ((act g) p) ((act g) r)) = …
  rfl
lemma product_eq (l s j g m t v h : ℕ) :
    Numerics.product l s j g m t v h = ∑ x ∈ range (cnt 4), line l s j (pm g x) * line m t v (pm h x) := by
  unfold Numerics.product
  --> ⊢ (if g = 0 then ∑ x ∈ range (cnt 4), line l s j x * line m t v (pm h x) else if h = 0 then ∑ x ∈ range (cnt 4), line l s j (pm g x) * line m t v x else …) = ∑ x ∈ range (cnt 4), line l s j (pm g x) * line m t v (pm h x)
  split_ifs with a b
  --> a : g = 0
  --> ⊢ ∑ x ∈ range (cnt 4), line l s j x * line m t v (pm h x) = ∑ x ∈ range (cnt 4), line l s j (pm g x) * line m t v (pm h x)
  · exact sum_congr rfl fun x hx => by rw [a, (fact% F 22) x (mem_range.1 hx)]
  --> a : ¬g = 0;  b : h = 0
  --> ⊢ ∑ x ∈ range (cnt 4), line l s j (pm g x) * line m t v x = ∑ x ∈ range (cnt 4), line l s j (pm g x) * line m t v (pm h x)
  · exact sum_congr rfl fun x hx => by rw [b, (fact% F 22) x (mem_range.1 hx)]
  --> a : ¬g = 0;  b : ¬h = 0
  --> ⊢ ∑ x ∈ range (cnt 4), line l s j (pm g x) * line m t v (pm h x) = ∑ x ∈ range (cnt 4), line l s j (pm g x) * line m t v (pm h x)
  · rfl
lemma contr_eq (hp : p ∈ Ball 4) (hq : q ∈ Ball 4) (hr : r ∈ Ball 4) (hs : s ∈ Ball 4) (l m) : contr l (ix p) (ix q) m (ix r) (ix s) =
    ∑ x ∈ Ball 4, (if l = 0 then C.θ x p q else if l = 1 then C.θ p x q else C.θ p q x) * (if m = 0 then C.θ x r s else if m = 1 then C.θ r x s else C.θ r s x) := by
  have k l {p q x} (hp : p ∈ Ball 4) (hq : q ∈ Ball 4) (hx : x ∈ Ball 4) : (if l = 0 then C.θ x p q else if l = 1 then C.θ p x q else C.θ p q x) =
      STEP * (line l (orb (ix p)) (pm (turn (ix p)) (ix q)) (pm (turn (ix p)) (ix x)) - MID) := by
    obtain ⟨g, hg, t, e⟩ := turned F (in42 F hp)
    --> g : ℕ;  hg : g < 48;  t : turn (ix p) = g;  e : rep (orb (ix p)) = ix ((act g) p)
    rw [line, slot, t, e, pm_ix F hg (in42 F hq), pm_ix F hg (in42 F hx)]
    --> ⊢ … = STEP * (↑(if l = 0 then th (ix ((act g) x)) (ix ((act g) p)) (ix ((act g) q)) else if l = 1 then th (ix ((act g) p)) (ix ((act g) x)) (ix ((act g) q)) else th (ix ((act g) p)) (ix ((act g) q)) (ix ((act g) x))) - MID)
    split_ifs <;> simp only [← theta.eq_1, theta_act F hg, hp, hq, hx, C_θ]
  rw [sum_congr rfl fun x hx => congrArg₂ (· * ·) (k l hp hq hx) (k m hr hs hx)]
  --> ⊢ … = ∑ x ∈ Ball 4, STEP * (↑(line l (orb (ix p)) (pm (turn (ix p)) (ix q)) (pm (turn (ix p)) (ix x))) - MID) * (STEP * (↑(line m (orb (ix r)) (pm (turn (ix r)) (ix s)) (pm (turn (ix r)) (ix x))) - MID))
  have : (cnt 4 : ℝ) * (MID * MID) = ∑ x ∈ range (cnt 4), MID * MID := by simp
  simp only [contr, product_eq F, linesum, this, Nat.cast_sum, Nat.cast_mul, Nat.cast_add, sum_ball F (by omega : 4 < 7), mul_sum, ← sum_sub_distrib, ← sum_add_distrib]
  --> ⊢ ∑ i ∈ Ball 4, STEP * STEP * (↑(line l (orb (ix p)) (pm (turn (ix p)) (ix q)) (pm (turn (ix p)) (ix i))) * ↑(line m (orb (ix r)) (pm (turn (ix r)) (ix s)) (pm (turn (ix r)) (ix i))) - MID * (↑(line l (orb (ix p)) (pm (turn (ix p)) (ix q)) (pm (turn (ix p)) (ix i))) + ↑(line m (orb (ix r)) (pm (turn (ix r)) (ix s)) (pm (turn (ix r)) (ix i)))) + MID * MID) = …
  exact sum_congr rfl fun _ _ => by ring
lemma whole_ix (hK : K ∈ Ball 4) (hb : b ∈ Ball 4) (hq : q ∈ Ball 4) (h : K - q ∈ Ball 4) : whole (ix K) (ix b) (ix q) = C.both K (K - b) q := by
  simp only [whole, minus_ix F, in42 F, hK, hb, hq, h, cc_ix F, Nat.reduceLT, inAll F (sub_in F hK hb).1, Cert.both, sub_sub_cancel, C_P, if_true]; /-> ⊢ (variant 0).c V0 TT (K - b) q + (variant 0).c V0 TT b (K - q) = C.c (K - b) q + C.c b (K - q) -/ rfl
lemma fee_ix (hK : K ∈ Ball 5) (hb : b ∈ Ball 4) (hq : q ∈ Ball 4) : fee (ix K) (ix b) (ix q) = if K - q ∈ Ball 4 then C.charge K b q else 0 := by
  have hK := in54 F hK
  --> hK : K ∈ Ball 4
  simp +contextual only [fee, minus_ix F, in42 F, hK, hb, hq, ix_lt F, Nat.reduceLT, whole_ix F, invh_ix F (inAll F (sub_in F hK hb).1)]; /-> ⊢ (if K - q ∈ Ball 4 then K0 * C.rim (K - b) * C.both K (K - b) q ^ 2 else 0) = … -/ rfl
lemma pairfee_ix (hb : b ∈ Ball 4) (hr : r ∈ Ball 4) : pairfee (ix b) (ix r) = C.pen2 b r := by
  rw [pairfee, sum_ball F (by omega)]
  --> ⊢ (∑ v ∈ Ball 5, if minus (ix v) (ix b) < cnt 4 then 0 else ∑ q ∈ range (cnt 4), fees (ix v) (ix b) q (3 * small q (ix r) + 2 * small (minus (ix v) q) (ix r))) = C.pen2 b r
  refine sum_congr rfl fun K hK => ?_
  --> K : V;  hK : K ∈ C.Ks
  --> ⊢ (if minus (ix K) (ix b) < cnt 4 then 0 else ∑ q ∈ range (cnt 4), fees (ix K) (ix b) q (3 * small q (ix r) + 2 * small (minus (ix K) q) (ix r))) = ∑ q ∈ lens C.P K, C.charge K b q * (3 * C.χ (q + r) + 2 * C.χ (K - q + r))
  have hK : K ∈ Ball 5 := hK
  simp only [minus_ix F (inAll F hK) (in42 F hb), ix_lt F, Nat.reduceLT, sum_ball F]
  --> ⊢ (if K - b ∈ Ball 4 then 0 else ∑ v ∈ Ball 4, fees (ix K) (ix b) (ix v) (3 * small (ix v) (ix r) + 2 * small (minus (ix K) (ix v)) (ix r))) = …
  split_ifs with h
  --> h : K - b ∈ Ball 4  ⊢ 0 = ∑ q ∈ lens C.P K, C.charge K b q * (3 * C.χ (q + r) + 2 * C.χ (K - q + r))
  · simp [Cert.charge, Cert.rim, h]
  --> h : K - b ∉ Ball 4
  --> ⊢ ∑ v ∈ Ball 4, fees (ix K) (ix b) (ix v) (3 * small (ix v) (ix r) + 2 * small (minus (ix K) (ix v)) (ix r)) = ∑ q ∈ lens C.P K, C.charge K b q * (3 * C.χ (q + r) + 2 * C.χ (K - q + r))
  rw [lens, sum_filter]; refine sum_congr rfl fun q hq => ?_
  --> q : V;  hq : q ∈ C.P
  --> ⊢ fees (ix K) (ix b) (ix q) (3 * small (ix q) (ix r) + 2 * small (minus (ix K) (ix q)) (ix r)) = if K - q ∈ C.P then … else 0
  have hq : q ∈ Ball 4 := hq
  have f k b q m : fees k b q m = fee k b q * m := by unfold fees; /-> ⊢ (if m = 0 then 0 else fee k b q * ↑m) = fee k b q * ↑m -/ split_ifs with h <;> simp [h]
  have s a (h : a ∈ Ball 4) : (small (ix a) (ix r) : ℝ) = C.χ (a + r) := by
    simp [small, zero_ix, fourth_ix F (in42 F h) (in42 F hr) (zero_in F), ix_lt F, Cert.χ]
  rw [f, fee_ix F hK hb hq, minus_ix F (inAll F hK) (in42 F hq)]
  --> ⊢ (if K - q ∈ Ball 4 then C.charge K b q else 0) * ↑(3 * small (ix q) (ix r) + 2 * small (ix (K - q)) (ix r)) = …
  by_cases h : K - q ∈ Ball 4 <;> simp [h, s, hq]
lemma wvalue_ix (hp : p ∈ Ball 4) (hq : q ∈ Ball 4) (hr : r ∈ Ball 4) (hs : s ∈ Ball 4) (e : p + q - r = s) : wvalue (ix p) (ix q) (ix r) = C.W p q r s := by
  simp only [wvalue, pairfee_ix F hp hq, fourth_ix F, in42 F, hp, hq, hr, hs, e, ix_lt F, Nat.reduceLT, if_true, ix_inj F, twobody, contr_eq F,
    Nat.reduceEqDiff, if_false]
  rfl
lemma wtable_ix (hp : p ∈ Ball 4) (hr : r ∈ Ball 4) (h : K - p ∈ Ball 4 ∧ K - r ∈ Ball 4) :
    wtable (orb (ix p)) (pm (turn (ix p)) (ix (K - p))) (pm (turn (ix p)) (ix r)) = C.W p (K - p) r (K - r) := by
  obtain ⟨g, hg, t, e⟩ := turned F (in42 F hp)
  --> g : ℕ;  hg : g < 48;  t : turn (ix p) = g;  e : rep (orb (ix p)) = ix ((act g) p)
  rw [← W_act F hg hp h.1 hr h.2, t, pm_ix F hg (in42 F hr), pm_ix F hg (in42 F h.1), wtable, wclass]
  --> ⊢ wvalue (pairrep (pairclass (orb (ix p)) (ix ((act g) (K - p)))) 0) (pairrep (pairclass (orb (ix p)) (ix ((act g) (K - p)))) 1) (pm (pairturn (orb (ix p)) (ix ((act g) (K - p)))) (ix ((act g) r))) = C.W ((act g) p) ((act g) (K - p)) ((act g) r) ((act g) (K - r))
  have hp := act4 F hg hp; have hq := act4 F hg h.1; have hr := act4 F hg hr; have hs := act4 F hg h.2
  --> hp : (act g) p ∈ Ball 4;  hq : (act g) (K - p) ∈ Ball 4;  hr : (act g) r ∈ Ball 4
  --> hs : (act g) (K - r) ∈ Ball 4
  obtain ⟨hk, e0, e1⟩ := (fact% F 9) (orb (ix p)) ((fact% F 7) 4 (by omega) _ (lt4 F ‹_›)) _ (lt4 F hq)
  --> hk : pairturn (orb (ix p)) (ix ((act g) (K - p))) < 48
  --> e0 : pairrep (pairclass (orb (ix p)) (ix ((act g) (K - p)))) 0 = pm (pairturn (orb (ix p)) (ix ((act g) (K - p)))) (rep (orb (ix p)))
  --> e1 : pairrep (pairclass (orb (ix p)) (ix ((act g) (K - p)))) 1 = pm (pairturn (orb (ix p)) (ix ((act g) (K - p)))) (ix ((act g) (K - p)))
  rw [e0, e1, e, ← W_act F hk hp hq hr hs, pm_ix F hk (in42 F hp), pm_ix F hk (in42 F hq), pm_ix F hk (in42 F hr)]
  exact wvalue_ix F (act4 F hk hp) (act4 F hk hq) (act4 F hk hr) (act4 F hk hs) (by simp)
lemma common_ix (hp : p ∈ Ball 4) (hr : r ∈ Ball 4) : common n (ix p) (ix r) = C.Y p r + if n = 0 then 0 else C.U1 p r := by
  have : rho (apart (ix p) (ix r)) = C.ρ (p - r) := by
    simp +contextual only [rho, longrange, apart_ix F (in42 F hp) (in42 F hr), if_false]; /-> ⊢ (if nsq (p - r) = 0 then RHO0 else √(V0 * Real.exp (-TT * nsq (p - r)) / nsq (p - r) / 2)) = C.ρ (p - r) -/ rfl
  simp only [common, this, ix_inj F (in42 F hp), uu_ix F (by omega : 1 < 2) hp hr]; /-> ⊢ ((if p = r then single 2 (ix p) else 0) - 2 * C.ρ (p - r) * gg 0 (ix p) (ix r) + if n = 0 then 0 else (variant 1).U V0 TT (Ball 4) C.h (if 1 = 0 then C.k0 else C.k1) p r) = … -/ rfl
lemma edges_ix (hK : K ∈ Ball 4) (e : rep n = ix K) (hp : p ∈ Ball 4) (hr : r ∈ Ball 4) (h : K - p ∈ Ball 4 ∧ K - r ∈ Ball 4) (le : ix p ≤ ix r) :
    edges n (ix p) (ix r) = C.edge K p r := by
  simp only [edges, wholes, e, le, minus_ix F (in42 F hK) (in42 F hp), minus_ix F (in42 F hK) (in42 F hr), lt4 F h.1, lt4 F h.2, and_self, if_true]
  --> ⊢ (∑ x ∈ range (cnt 4), if minus (ix K) x < cnt 4 then 0 else invh (minus (ix K) x) * (whole (ix K) x (ix p) * whole (ix K) x (ix r) - cc 0 (minus (ix K) x) (ix p) * cc 0 (minus (ix K) x) (ix r))) = C.edge K p r
  rw [sum_ball F (by omega)]; refine sum_congr rfl fun b hb => ?_
  --> b : V;  hb : b ∈ C.P
  --> ⊢ (if minus (ix K) (ix b) < cnt 4 then 0 else invh (minus (ix K) (ix b)) * (whole (ix K) (ix b) (ix p) * whole (ix K) (ix b) (ix r) - cc 0 (minus (ix K) (ix b)) (ix p) * cc 0 (minus (ix K) (ix b)) (ix r))) = C.rim (K - b) * (C.both K (K - b) p * C.both K (K - b) r - C.c (K - b) p * C.c (K - b) r)
  have hb : b ∈ Ball 4 := hb
  simp only [minus_ix F (in42 F hK) (in42 F hb), ix_lt F, Nat.reduceLT, whole_ix F hK hb, hp, hr, h, cc_ix F, invh_ix F, inAll F (sub_in F hK hb).1]
  --> ⊢ (if K - b ∈ Ball 4 then 0 else C.rim (K - b) * (… - (variant 0).c V0 TT (K - b) p * (variant 0).c V0 TT (K - b) r)) = C.rim (K - b) * (C.both K (K - b) p * C.both K (K - b) r - C.c (K - b) p * C.c (K - b) r)
  split_ifs with k
  --> k : K - b ∈ Ball 4
  --> ⊢ 0 = C.rim (K - b) * (C.both K (K - b) p * C.both K (K - b) r - C.c (K - b) p * C.c (K - b) r)
  · simp [Cert.rim, k]
  --> k : K - b ∉ Ball 4
  --> ⊢ C.rim (K - b) * (C.both K (K - b) p * C.both K (K - b) r - (variant 0).c V0 TT (K - b) p * (variant 0).c V0 TT (K - b) r) = C.rim (K - b) * (C.both K (K - b) p * C.both K (K - b) r - C.c (K - b) p * C.c (K - b) r)
  · rfl
lemma leftover_ix (hK : K ∈ Ball 2) (e : rep n = ix K) (hp : p ∈ Ball 4) (hr : r ∈ Ball 4) : leftover n (ix p) (ix r) = C.slack K p r := by
  simp only [leftover, e, minus_ix F hK, in42 F, hp, hr, ix_lt F, Nat.reduceLT, common_ix F hp hr, Cert.slack, C_P, C_Ks]
  congr 1
  --> ⊢ (C.Y p r + if (if K ∈ Ball 5 then 0 else 1) = 0 then 0 else C.U1 p r) = C.Y p r + if K ∈ Ball 5 then 0 else C.U1 p r
  · by_cases k : K ∈ Ball 5 <;> simp [k]
  --> ⊢ (if K - p ∈ Ball 4 ∧ K - r ∈ Ball 4 then (if K ∈ Ball 5 then uu 0 (ix p) (ix r) - K0 * if ix p ≤ ix r then edges n (ix p) (ix r) else edges n (ix r) (ix p) else 0) - wtable (orb (ix p)) (pm (turn (ix p)) (ix (K - p))) (pm (turn (ix p)) (ix r)) else 0) = if K - p ∈ Ball 4 ∧ K - r ∈ Ball 4 then (if K ∈ Ball 5 then C.U0 p r - C.k0 * C.edge K p r else 0) - C.W p (K - p) r (K - r) else 0
  refine ite_congr rfl (fun h => ?_) fun _ => rfl
  --> h : K - p ∈ Ball 4 ∧ K - r ∈ Ball 4
  --> ⊢ (if K ∈ Ball 5 then uu 0 (ix p) (ix r) - K0 * if ix p ≤ ix r then edges n (ix p) (ix r) else edges n (ix r) (ix p) else 0) - wtable (orb (ix p)) (pm (turn (ix p)) (ix (K - p))) (pm (turn (ix p)) (ix r)) = (if K ∈ Ball 5 then C.U0 p r - C.k0 * C.edge K p r else 0) - C.W p (K - p) r (K - r)
  rw [wtable_ix F hp hr h]; congr 1
  --> ⊢ … = if K ∈ Ball 5 then C.U0 p r - C.k0 * C.edge K p r else 0
  refine ite_congr rfl (fun k => ?_) fun _ => rfl
  --> k : K ∈ Ball 5  ⊢ (uu 0 (ix p) (ix r) - …) = C.U0 p r - C.k0 * C.edge K p r
  rw [uu_ix F (by omega) hp hr]; congr 2
  --> ⊢ (if ix p ≤ ix r then edges n (ix p) (ix r) else edges n (ix r) (ix p)) = C.edge K p r
  split_ifs with le
  --> le : ix p ≤ ix r  ⊢ edges n (ix p) (ix r) = C.edge K p r
  · exact edges_ix F (in54 F k) e hp hr h le
  --> le : ¬ix p ≤ ix r  ⊢ edges n (ix r) (ix p) = C.edge K p r
  · rw [edges_ix F (in54 F k) e hr hp h.symm (by omega)]; /-> ⊢ C.edge K r p = C.edge K p r -/ exact sum_congr rfl fun _ _ => by ring
lemma psd_qf {m : ℕ → ℕ → ℝ} (h : psd (cnt 4) m) (A : V → V → ℝ) (e : ∀ p ∈ Ball 4, ∀ r ∈ Ball 4, m (ix p) (ix r) = A p r) (x) : 0 ≤ qf (Ball 4) A x := by
  refine (h fun i => x (pt i)).trans_eq ?_
  --> ⊢ ∑ i ∈ range (cnt 4), ∑ j ∈ range (cnt 4), x (pt i) * m i j * x (pt j) = qf (Ball 4) A x
  simp only [sum_ball F (by omega : 4 < 7)]
  --> ⊢ ∑ v ∈ Ball 4, ∑ v_1 ∈ Ball 4, x (pt (ix v)) * m (ix v) (ix v_1) * x (pt (ix v_1)) = qf (Ball 4) A x
  refine sum_congr rfl fun p hp => sum_congr rfl fun r hr => ?_
  --> p : V;  hp : p ∈ Ball 4;  r : V;  hr : r ∈ Ball 4
  --> ⊢ x (pt (ix p)) * m (ix p) (ix r) * x (pt (ix r)) = A p r * (x p * x r)
  rw [e p hp r hr, pt_ix F ((ix_lt F (by omega)).2 (in42 F hp)), pt_ix F ((ix_lt F (by omega)).2 (in42 F hr))]; /-> ⊢ x p * A p r * x r = A p r * (x p * x r) -/ ring
lemma slack_pos (K) (s : ℝ) (x : V → ℝ) (hs : s = 1 ∨ s = -1) (hx : ∀ p, x (K - p) = s * x p) : 0 ≤ qf (Ball 4) (C.slack K) x := by
  by_cases hK : K ∈ Ball 6
  swap
  --> hK : K ∉ Ball 6
  · refine psd_qf F (fact% F 20) _ (fun p hp r hr => ?_) x
    --> p : V;  hp : p ∈ Ball 4;  r : V;  hr : r ∈ Ball 4  ⊢ common 1 (ix p) (ix r) = C.slack K p r
    have a : K - p ∉ Ball 4 := fun h => hK (by simpa using (sub_in F h hp).2)
    have b : K ∉ Ball 5 := fun h => hK (ball_mono F (by omega) (by omega) (by have := fact% F 1; omega) h)
    simp [common_ix F hp hr, Cert.slack, a, b]
  --> hK : K ∈ Ball 6
  obtain ⟨g, hg, t, e⟩ := turned F (inAll F hK)
  --> g : ℕ;  hg : g < 48;  t : turn (ix K) = g;  e : rep (orb (ix K)) = ix ((act g) K)
  obtain ⟨y, hy⟩ : ∃ y : V → ℝ, ∀ p, y (act g p) = x p :=
    ⟨Function.extend (act g) x 0, Function.Injective.extend_apply (fun a b => (act_inj F hg).1) _ _⟩
  have : qf (Ball 4) (C.slack (act g K)) y = qf (Ball 4) (C.slack K) x :=
    sum_act F hg (by omega) fun p hp => sum_act F hg (by omega) fun r hr => by rw [hy, hy, slack_act F hg hp hr]
  obtain ⟨o, ho, so⟩ : ∃ o < 2, (if o = 0 then param 7 else -param 7) = param 7 * s := by
    rcases hs with rfl | rfl; /-> hx : ∀ (p : V), x (K - p) = 1 * x p  ⊢ ∃ o < 2, (if o = 0 then param 7 else -param 7) = param 7 * 1 -/ exacts [⟨0, by simp⟩, ⟨1, by simp⟩]
  have gK := (act_mem F hg (by omega)).2 (inAll F hK)
  --> gK : (act g) K ∈ Ball 2
  have h := psd_qf F ((fact% F 21) _ ((fact% F 7) 6 (by omega) _ ((ix_lt F (by omega)).2 hK)) o ho)
    (fun p r => C.slack (act g K) p r + if act g K - p ∈ Ball 4 then (if r = p then param 7 else 0) - if r = act g K - p then param 7 * s else 0 else 0)
    (fun p hp r hr => by simp only [leftover_ix F gK e hp hr, wall, so, e, minus_ix F gK (in42 F hp), ix_lt F, Nat.reduceLT, ix_inj F (in42 F hr)]) y
  --> h : 0 ≤ qf (Ball 4) (fun p r => C.slack ((act g) K) p r + if (act g) K - p ∈ Ball 4 then (if r = p then param 7 else 0) - if r = (act g) K - p then param 7 * s else 0 else 0) y
  rw [qf_add, this] at h
  --> h : 0 ≤ qf (Ball 4) (C.slack K) x + qf (Ball 4) (fun p r => …) y
  refine h.trans_eq (add_eq_left.2 ((sum_act F hg (f' := fun _ => 0) (by omega) fun p hp => ?_).trans sum_const_zero))
  --> p : V;  hp : p ∈ Ball 4
  --> ⊢ ∑ r ∈ Ball 4, (fun p r => if (act g) K - p ∈ Ball 4 then (if r = p then param 7 else 0) - if r = (act g) K - p then param 7 * s else 0 else 0) ((act g) p) r * (y ((act g) p) * y r) = 0
  by_cases k : act g K - act g p ∈ Ball 4
  --> k : (act g) K - (act g) p ∈ Ball 4
  · simp only [k, if_true, sub_mul, ite_mul, zero_mul, sum_sub_distrib, sum_ite_eq', act4 F hg hp]
    --> ⊢ param 7 * (y ((act g) p) * y ((act g) p)) - param 7 * s * (y ((act g) p) * y ((act g) K - (act g) p)) = 0
    rw [← map_sub, hy, hy, hx]; /-> ⊢ param 7 * (x p * x p) - param 7 * s * (x p * (s * x p)) = 0 -/ rcases hs with rfl | rfl <;> ring
  --> k : (act g) K - (act g) p ∉ Ball 4
  · simp [k]

lemma variant_good (hn : n < 2) : (variant n).Good TT C.h := by
  obtain ⟨s0, st, hf, r, w⟩ := (fact% F 14) n hn
  --> s0 : 0 ≤ soft n;  st : soft n ≤ TT;  hf : 0 < Numerics.slope n;  r : rad n ≤ rad (2 + n)
  --> w : rad 4 ≤ rad (2 + n) ∧ ∀ e < cnt n, 0 < weight n (en e)
  have R : (0 : ℝ) < rad (2 + n) := by exact_mod_cast ((fact% F 4) (2 + n) (by omega)).1
  refine ⟨s0, st, Real.sqrt_pos.2 R, hf, fun e he => ?_, fun a ha => ?_, zeta_le F hn⟩ <;> rw [variant_R, Real.sq_sqrt R.le]
  --> e : V;  he : e ∈ (variant n).L  ⊢ nsq e < ↑(rad (2 + n)) ∧ 0 < (variant n).w e
  · have he : e ∈ Ball n := he
    exact ⟨((mem_Ball F (by omega)).1 he).trans_le (by exact_mod_cast r), w_ix F (inAll F he) ▸ w.2 _ ((ix_lt F (by omega)).2 he)⟩
  --> a : V;  ha : a ∉ (variant n).Near  ⊢ ↑(rad (2 + n)) ≤ nsq a ∧ (variant n).hf * nsq a ≤ C.h a
  · rw [variant_Near, mem_Ball F (by omega), not_lt] at ha
    --> ha : ↑(rad (2 + n)) ≤ nsq a
    refine ⟨ha, ?_⟩
    --> ⊢ (variant n).hf * nsq a ≤ C.h a
    have := mul_le_mul_of_nonneg_left ha (by positivity : 0 ≤ max (MU + OUT) 0 / rad (2 + n))
    --> this : max (MU + OUT) 0 / ↑(rad (2 + n)) * ↑(rad (2 + n)) ≤ max (MU + OUT) 0 / ↑(rad (2 + n)) * nsq a
    rw [div_mul_cancel₀ _ R.ne'] at this
    --> this : max (MU + OUT) 0 ≤ max (MU + OUT) 0 / ↑(rad (2 + n)) * nsq a
    simp only [variant_hf, Numerics.slope, Cert.h, C_eps, C_mu, C_out]; /-> ⊢ (EPS - max (MU + OUT) 0 / ↑(rad (2 + n))) * nsq a ≤ EPS * nsq a - MU - OUT -/ linarith [le_max_left (MU + OUT) 0]
lemma outside_le (hb : b ∉ Ball 4) : (5 * (NE : ℝ) - 2) * K0 * ∑ K ∈ Ball 5, C.rim (K - b) * ∑ q ∈ Ball 4, (variant 0).c V0 TT (K - b) q ^ 2 ≤ OUT := by
  obtain ⟨N1, -, -, -, -, s1, -⟩ := fact% F 0
  --> N1 : 1 < NE;  s1 : SHARE < 1
  have N1 : (1 : ℝ) < NE := by exact_mod_cast N1
  trans ∑ K ∈ Ball 5, outfee (ix (K - b))
  --> ⊢ … ≤ ∑ K ∈ Ball 5, outfee (ix (K - b))
  · rw [mul_sum]; refine sum_le_sum fun K _ => mul_le_mul_of_nonneg_left ?_ (mul_nonneg (by linarith) (one_div_pos.2 (by linarith)).le)
    --> K : V;  x✝ : K ∈ Ball 5
    --> ⊢ … ≤ if ix (K - b) < cnt 2 then invh (ix (K - b)) * ∑ q ∈ range (cnt 4), cc 0 (ix (K - b)) q ^ 2 else FARFEE
    generalize K - b = a
    --> a : V
    --> ⊢ C.rim a * ∑ q ∈ Ball 4, (variant 0).c V0 TT a q ^ 2 ≤ if ix a < cnt 2 then invh (ix a) * ∑ q ∈ range (cnt 4), cc 0 (ix a) q ^ 2 else FARFEE
    simp only [ix_lt F, Nat.reduceLT]; split_ifs with ha
    --> ha : a ∈ Ball 2
    --> ⊢ C.rim a * ∑ q ∈ Ball 4, (variant 0).c V0 TT a q ^ 2 ≤ invh (ix a) * ∑ q ∈ range (cnt 4), cc 0 (ix a) q ^ 2
    · simp +contextual only [invh_ix F ha, sum_ball F, Nat.reduceLT, cc_ix F, ha, le_refl]
    --> ha : a ∉ Ball 2  ⊢ C.rim a * ∑ q ∈ Ball 4, (variant 0).c V0 TT a q ^ 2 ≤ FARFEE
    · have := (variant_good F (by omega : 0 < 2)).far_norm (P := Ball 4) V0 (a := a) ha
      --> this : 1 / C.h a * ∑ q ∈ Ball 4, (variant 0).c V0 TT a q ^ 2 ≤ 1 / ((variant 0).R ^ 2) ^ 3 / (variant 0).hf * ∑ q ∈ Ball 4, (variant 0).far V0 q q
      rw [variant_R, Real.sq_sqrt (by positivity)] at this
      --> this : … ≤ 1 / ↑(rad (2 + 0)) ^ 3 / (variant 0).hf * …
      simp only [FARFEE, sum_ball F, far_ix F, Nat.reduceLT, Cert.rim, C_P, if_neg (mt (in42 F) ha)]; /-> ⊢ 1 / C.h a * … ≤ 1 / ↑(rad 2) ^ 3 / Numerics.slope 0 * ∑ x ∈ Ball 4, (variant 0).far V0 x x -/ exact this
  --> ⊢ ∑ K ∈ Ball 5, outfee (ix (K - b)) ≤ OUT
  by_cases h : b ∈ Ball 2
  --> h : b ∈ Ball 2
  · refine le_of_eq_of_le ?_ (((fact% F 16) _ ((ix_lt F (by omega)).2 h)).resolve_left (mt (ix_lt F (by omega)).1 hb))
    --> ⊢ ∑ K ∈ Ball 5, outfee (ix (K - b)) = ∑ k ∈ range (cnt 5), outfee (fourth k ZERO (ix b))
    rw [sum_ball F (by omega)]; /-> ⊢ ∑ K ∈ Ball 5, outfee (ix (K - b)) = ∑ v ∈ Ball 5, outfee (fourth (ix v) ZERO (ix b)) -/ exact sum_congr rfl fun K hK => by rw [← minus, minus_ix F (inAll F hK) h]
  --> h : b ∉ Ball 2
  · obtain ⟨K, hK, m⟩ := (Ball 5).exists_max_image (fun K => outfee (ix (K - b))) ⟨0, by simpa [mem_Ball F] using ((fact% F 4) 5 (by omega)).1⟩
    --> K : V;  hK : K ∈ Ball 5;  m : ∀ x' ∈ Ball 5, outfee (ix (x' - b)) ≤ outfee (ix (K - b))
    refine (sum_le_sum m).trans (le_of_eq_of_le ?_ (((fact% F 17) _ (ix_le F (K - b))).resolve_left fun ⟨l, e⟩ => h ?_))
    --> ⊢ ∑ i ∈ Ball 5, outfee (ix (K - b)) = ↑(cnt 5) * outfee (ix (K - b))
    · rw [← sum_ball F (by omega) fun _ => outfee (ix (K - b))]; /-> ⊢ ∑ i ∈ range (cnt 5), outfee (ix (K - b)) = ↑(cnt 5) * outfee (ix (K - b)) -/ simp
    --> x✝ : ix (K - b) < cnt 2 ∧ 2 * en (ix (K - b)) + 2 * rad 5 ≤ rad 2;  l : ix (K - b) < cnt 2
    --> e : 2 * en (ix (K - b)) + 2 * rad 5 ≤ rad 2  ⊢ b ∈ Ball 2
    · have e : 2 * (en (ix (K - b)) : ℝ) + 2 * rad 5 ≤ rad 2 := by exact_mod_cast e
      rw [en_ix F ((ix_lt F (by omega)).1 l)] at e
      --> e : 2 * nsq (K - b) + 2 * ↑(rad 5) ≤ ↑(rad 2)
      have := nsq_sub_le K (K - b)
      --> this : nsq (K - (K - b)) ≤ 2 * nsq K + 2 * nsq (K - b)
      rw [sub_sub_cancel] at this; rw [mem_Ball F (by omega)] at hK ⊢; /-> hK : nsq K < ↑(rad 5);  this : nsq b ≤ 2 * nsq K + 2 * nsq (K - b)  ⊢ nsq b < ↑(rad 2) -/ linarith
lemma long_le (Q : Finset V) : ∑ q ∈ Q, C.long q ≤ ∑ q ∈ range (cnt 2), longrange (en q) + 24 * V0 / (TT ^ 4 * (rad 2 : ℝ) ^ 2) * zetas 0 := by
  obtain ⟨-, -, v0, t0, -⟩ := fact% F 0
  --> v0 : 0 < V0;  t0 : 0 < TT
  have R : (0 : ℝ) < rad 2 := by exact_mod_cast ((fact% F 4) 2 (by omega)).1
  rw [← sum_inter_add_sum_sdiff _ (Ball 2), sum_ball F (by omega)]
  --> ⊢ ∑ x ∈ Q ∩ Ball 2, C.long x + ∑ x ∈ Q \ Ball 2, C.long x ≤ ∑ v ∈ Ball 2, longrange ↑(en (ix v)) + …
  simp only [Cert.long, C_v0, C_t]
  --> ⊢ ∑ x ∈ Q ∩ Ball 2, V0 * Real.exp (-TT * nsq x) / nsq x + ∑ x ∈ Q \ Ball 2, V0 * Real.exp (-TT * nsq x) / nsq x ≤ …
  refine add_le_add ((sum_le_sum_of_subset_of_nonneg inter_subset_right fun q _ _ => by have := nsq_nonneg q; positivity).trans_eq (sum_congr rfl fun q hq => ?_))
    (le_trans ?_ (mul_le_mul_of_nonneg_left (zeta_le F (by omega) Q) (by positivity)))
  --> q : V;  hq : q ∈ Ball 2  ⊢ V0 * Real.exp (-TT * nsq q) / nsq q = longrange ↑(en (ix q))
  · rw [en_ix F hq, longrange]; /-> ⊢ V0 * Real.exp (-TT * nsq q) / nsq q = if nsq q = 0 then 0 else V0 * Real.exp (-TT * nsq q) / nsq q -/ split_ifs with h <;> simp [h]
  --> ⊢ … ≤ 24 * V0 / (TT ^ 4 * ↑(rad 2) ^ 2) * ∑ a ∈ Q \ Ball (2 + 0), 1 / nsq a ^ 3
  · rw [mul_sum]; refine sum_le_sum fun q hq => ?_
    --> q : V;  hq : q ∈ Q \ Ball 2
    --> ⊢ V0 * Real.exp (-TT * nsq q) / nsq q ≤ 24 * V0 / (TT ^ 4 * ↑(rad 2) ^ 2) * (1 / nsq q ^ 3)
    have h : (rad 2 : ℝ) ≤ nsq q := by simpa [mem_Ball F] using (mem_sdiff.1 hq).2
    have q0 := R.trans_le h
    --> q0 : 0 < nsq q
    have := Real.pow_div_factorial_le_exp (TT * nsq q) (by positivity) 4
    --> this : (TT * nsq q) ^ 4 / ↑(Nat.factorial 4) ≤ Real.exp (TT * nsq q)
    rw [neg_mul, Real.exp_neg]
    --> ⊢ V0 * (Real.exp (TT * nsq q))⁻¹ / nsq q ≤ 24 * V0 / (TT ^ 4 * ↑(rad 2) ^ 2) * (1 / nsq q ^ 3)
    calc _ ≤ V0 * ((TT * nsq q) ^ 4 / (Nat.factorial 4 : ℕ))⁻¹ / nsq q := by gcongr
      _ = 24 * V0 / (TT ^ 4 * nsq q ^ 2) * (1 / nsq q ^ 3) := by norm_num [Nat.factorial]; /-> ⊢ V0 * (24 / (TT * nsq q) ^ 4) / nsq q = 24 * V0 / (TT ^ 4 * nsq q ^ 2) * (nsq q ^ 3)⁻¹ -/ field_simp
      _ ≤ _ := by gcongr
theorem good : C.Good TARGET := by
  obtain ⟨N1, e0, v0, t0, s0, s1, -⟩ := fact% F 0
  --> N1 : 1 < NE;  e0 : 0 < EPS;  v0 : 0 < V0;  t0 : 0 < TT;  s0 : 0 < SHARE;  s1 : SHARE < 1
  have near n (hn : n < 2) : Ball 4 ⊆ Ball (2 + n) := ball_mono F (by omega) (by omega) ((fact% F 14) n hn).2.2.2.2.1
  refine ⟨by simpa using N1, v0.le, s0, s1, fun a ha => ?_, variant_good F (by omega), variant_good F (by omega), near 0 (by omega), near 1 (by omega),
    fun p hp => ?_, fun b => outside_le F, slack_pos F, fun Q => (fact% F 18).trans ?_⟩
  --> a : V;  ha : a ∉ C.P  ⊢ 0 < C.h a
  · rw [C_P, mem_Ball F (by omega), not_lt] at ha
    --> ha : ↑(rad 4) ≤ nsq a
    simp only [Cert.h, C_eps, C_mu, C_out]; /-> ⊢ 0 < EPS * nsq a - MU - OUT -/ linarith [fact% F 13, mul_le_mul_of_nonneg_left ha e0.le]
  --> p : V;  hp : p ∈ C.P  ⊢ (C.N - 1) * C.d p + C.w p ≤ C.eps * nsq p - C.mu
  · have hp : p ∈ Ball 4 := hp
    have := (fact% F 19) _ (lt4 F hp)
    --> this : (↑NE - 1) * single 2 (ix p) + onebody (ix p) ≤ EPS * ↑(en (ix p)) - MU
    have r b (hb : b ∈ Ball 4) : rho (apart (ix b) (ix p)) = C.ρ (b - p) := by
      simp +contextual only [rho, longrange, apart_ix F (in42 F hb) (in42 F hp), if_false]; /-> ⊢ (if nsq (b - p) = 0 then RHO0 else √(V0 * Real.exp (-TT * nsq (b - p)) / nsq (b - p) / 2)) = C.ρ (b - p) -/ rfl
    simp +contextual only [onebody, en_ix F (in42 F hp), sum_ball F, Nat.reduceLT, contr_eq F, hp, r, fee_ix F, Nat.reduceEqDiff, if_true, if_false] at this
    simp only [Cert.w, Cert.pen1, lens, sum_filter]; /-> ⊢ (C.N - 1) * C.d p + (W1 C.P C.α C.β C.θ p + ∑ b ∈ C.P, C.G0 b p * (2 * C.ρ (b - p) + C.G0 b p) + ∑ b ∈ C.P, C.G1 b p * C.G1 b p + 3 * ∑ K ∈ C.Ks, ∑ a ∈ C.P, if K - a ∈ C.P then C.charge K p a else 0) ≤ C.eps * nsq p - C.mu -/ exact this
  --> Q : Finset V
  --> ⊢ MU * ↑NE - 2 * ∑ b ∈ range (cnt 4), single 1 b * single 1 b - RHO0 ^ 2 * ↑NE ^ 2 - V0 * TT * ↑NE * (↑NE - 1) / 2 - ↑NE / 2 * (∑ q ∈ range (cnt 2), longrange ↑(en q) + 24 * V0 / (TT ^ 4 * ↑(rad 2) ^ 2) * zetas 0) ≤ C.mu * C.N - 2 * ∑ b ∈ C.P, C.β b * C.β b - C.rho0 ^ 2 * C.N ^ 2 - C.v0 * C.t * C.N * (C.N - 1) / 2 - C.N / 2 * ∑ q ∈ Q, C.long q
  · rw [sum_ball F (by omega : 4 < 7)]
    --> ⊢ MU * ↑NE - 2 * ∑ v ∈ Ball 4, single 1 (ix v) * single 1 (ix v) - RHO0 ^ 2 * ↑NE ^ 2 - V0 * TT * ↑NE * (↑NE - 1) / 2 - … ≤ …
    exact sub_le_sub_left (mul_le_mul_of_nonneg_left (long_le F Q) (by positivity)) _

theorem claim (hN : NE = electrons) (hr : RS = radius) {E : ℝ} (hE : TARGET = E) : Claim E := by
  have s : SIDE = side := by rw [SIDE, side, hr, hN, Real.rpow_def_of_pos (by positivity)]
  have := (good F).bound
  --> this : FockBound C.N C.eps C.v0 TARGET
  rw [C_N, C_eps, C_v0, EPS, V0, s, hN, hE] at this
  --> this : FockBound (↑electrons) (2 * Real.pi ^ 2 / side ^ 2) (1 / (Real.pi * side)) E
  exact energy_of_finite (finite_of_fock _ this)

end Gas
end

theorem main : Facts → Claim (2.4306447) :=
  fun F => Gas.claim F rfl (by norm_num [Numerics.RS, radius]) (by norm_num [Numerics.TARGET])
```
